# CHLiN: potential at nucleus: bounds proved in Lean

## Problem

I want rigorous lower and upper bounds on the electrons' Coulomb potential at one nucleus in the ground state of a model transition state for passing a hydrogen atom from LiH to CN. That is the mean of Σ 1/rᵢ, a positive number, where rᵢ is electron i's distance from the hydrogen nucleus at (0, 0, -1.921), in atomic units. The Hamiltonian is the nonrelativistic Coulomb one, with fixed point nuclei, whose positions the Lean file below gives in bohr. If the lowest level is degenerate, I want the least value over its real wave functions.

## Result

The exact value is between 3.13464 and 13.42843. The bounds differ by 77% of the upper one.

## The claim in Lean 4

```lean
import Mathlib

open MeasureTheory

abbrev Space := EuclideanSpace ℝ (Fin 3)

/-- `N` quantum particles: their masses, their potential energy, and a condition on their wave function. -/
structure Particles (N : ℕ) where
  mass : Fin N → ℝ
  potential : (Fin N → Space) → ℝ
  Allowed : ((Fin N → Space) → ℝ) → Prop

def Particles.IsState {N : ℕ} (S : Particles N) (ψ : (Fin N → Space) → ℝ) : Prop :=
  ContDiff ℝ (⊤ : ℕ∞) ψ ∧ HasCompactSupport ψ ∧ S.Allowed ψ ∧ ∫ x, ψ x ^ 2 = 1

noncomputable def kinetic {N : ℕ} (mass : Fin N → ℝ) (ψ : (Fin N → Space) → ℝ)
    (x : Fin N → Space) : ℝ :=
  ∑ i, ∑ k, fderiv ℝ ψ x (Pi.single i (EuclideanSpace.single k 1)) ^ 2 / (2 * mass i)

noncomputable def Particles.energy {N : ℕ} (S : Particles N) (ψ : (Fin N → Space) → ℝ) : ℝ :=
  ∫ x, (kinetic S.mass ψ x + S.potential x * ψ x ^ 2)

noncomputable def Particles.groundEnergy {N : ℕ} (S : Particles N) : ℝ :=
  sInf (S.energy '' {ψ | S.IsState ψ})

/-- The Pauli principle for electrons, of which the first `up` have spin up and the rest spin down. -/
def Pauli {N : ℕ} (up : ℕ) (ψ : (Fin N → Space) → ℝ) : Prop :=
  ∀ i j : Fin N, i ≠ j → (i.val < up ↔ j.val < up) → ∀ x, ψ (x ∘ Equiv.swap i j) = -ψ x

/-- The Coulomb energy of electrons at `x`, among nuclei given as (charge, position). -/
noncomputable def coulomb {N : ℕ} (nuclei : List (ℝ × Space)) (x : Fin N → Space) : ℝ :=
  ∑ i, ((∑ j ∈ Finset.Iio i, 1 / ‖x i - x j‖) - (nuclei.map fun n => n.1 / ‖x i - n.2‖).sum)

/-- The Coulomb repulsion of the nuclei, with each pair counted once. -/
noncomputable def nuclearRepulsion : List (ℝ × Space) → ℝ
  | [] => 0
  | n :: rest => (rest.map fun m => n.1 * m.1 / ‖n.2 - m.2‖).sum + nuclearRepulsion rest

/-- `N` electrons, `up` of them with spin up, among fixed nuclei. -/
noncomputable def molecule (N up : ℕ) (nuclei : List (ℝ × Space)) : Particles N where
  mass _ := 1
  potential x := coulomb nuclei x + nuclearRepulsion nuclei
  Allowed := Pauli up

/-- The same particles, with a further condition on their wave function. -/
def Particles.restrict {N : ℕ} (S : Particles N) (P : ((Fin N → Space) → ℝ) → Prop) : Particles N :=
  { S with Allowed := fun ψ => S.Allowed ψ ∧ P ψ }

/-- The same particles, with `V` added to their potential energy. -/
def Particles.perturb {N : ℕ} (S : Particles N) (V : (Fin N → Space) → ℝ) : Particles N :=
  { S with potential := fun x => S.potential x + V x }

/-- The energy levels, by the min-max principle. They are counted from 0, with multiplicity. -/
noncomputable def Particles.level {N : ℕ} (S : Particles N) (k : ℕ) : ℝ :=
  sInf {E | ∃ ψ : Fin (k + 1) → (Fin N → Space) → ℝ, ∀ c : Fin (k + 1) → ℝ, ∑ a, c a ^ 2 = 1 →
    S.IsState (∑ a, c a • ψ a) ∧ S.energy (∑ a, c a • ψ a) ≤ E}

noncomputable def mean {N : ℕ} (f ψ : (Fin N → Space) → ℝ) : ℝ :=
  ∫ x, f x * ψ x ^ 2

/-- The value of `A` in the ground state, or its least value if there are several: the lower limit of
`A ψ` as the energy of `ψ` tends to the lowest. -/
noncomputable def Particles.groundValue {N : ℕ} (S : Particles N) (A : ((Fin N → Space) → ℝ) → ℝ) : ℝ :=
  sSup {a | ∃ ε > 0, ∀ ψ, S.IsState ψ → S.energy ψ ≤ S.groundEnergy + ε → a ≤ A ψ}

noncomputable def nuclei : List (ℝ × Space) :=
  [(3, !₂[0, 0, -5.657]), (1, !₂[0, 0, -1.921]), (6, !₂[0, 0, 2.648]),
   (7, !₂[0, 0, 0.43])]

noncomputable def quantity : ℝ :=
  (molecule 17 9 nuclei).groundValue (mean fun x => ∑ i, 1 / ‖x i - !₂[0, 0, -1.921]‖)

def Claim (bound : ℝ) : Prop :=
  bound ≤ quantity
```

## Numerical facts

These assertions were checked in ball arithmetic. The proof assumes them, as the proposition `Facts` about exact real numbers, with their definitions in the namespace `Numerics`. A body of `...` stands for an array in the certificate.

```python
bits = 256
def nr() -> Nat: ...
def nz() -> Nat: ...
def nb() -> Nat: ...
def nq(k: Nat) -> Nat: ...
def cnt(k: Nat, m: Nat) -> Nat: ...
def off(k: Nat, m: Nat) -> Nat: ...
def rr(i: Nat) -> Real: ...
def zz(i: Nat) -> Real: ...
def qq(k: Nat, i: Nat) -> Real: ...
def qs(k: Nat, i: Nat) -> Real: ...
def qz(k: Nat, i: Nat) -> Real: ...
def sm(k: Nat, c: Nat) -> Real: ...
def gam(k: Nat, c: Nat) -> Real: ...
def vec(j: Nat, c: Nat) -> Real: ...
def lam(k: Nat) -> Real: ...
def rho(k: Nat) -> Real: ...
def bw(a: Nat) -> Real: ...
def bc(a: Nat, k: Nat) -> Real: ...
def co(i: Nat, a: Nat) -> Real: ...
def ZZ(a: Nat) -> Real:
    return 3 if a == 0 else 1 if a == 1 else 6 if a == 2 else 7
def RR(a: Nat) -> Real:
    return -5.657 if a == 0 else -1.921 if a == 1 else 2.648 if a == 2 else 0.43
def B0(x: Real) -> Real:
    return sqrt(pi) / 2 * erf(sqrt(x)) / sqrt(x) if 0.0000123 < x else boys(0, x)
def B1(x: Real) -> Real:
    return (B0(x) - exp(-x)) / (2 * x) if 0.0000123 < x else boys(1, x)
def KK(s: Real, d: Real) -> Real:
    return 2 / sqrt(pi) / sqrt(s) * B0(d / s)
def KD(s: Real, d: Real) -> Real:
    return -(2 / sqrt(pi) / sqrt(s) * B1(d / s) / s)
nn = nr() * nz()
def ra(c: Nat) -> Real:
    return rr(c % nr())
def rb(c: Nat) -> Real:
    return rr(c % nr() + 1)
def za(c: Nat) -> Real:
    return zz(c // nr())
def zb(c: Nat) -> Real:
    return zz(c // nr() + 1)
def uc(c: Nat) -> Real:
    return (ra(c)**2 + rb(c)**2) / 2
def zc(c: Nat) -> Real:
    return (za(c) + zb(c)) / 2
def hr(c: Nat) -> Real:
    return rb(c) - ra(c)
def hu(c: Nat) -> Real:
    return rb(c)**2 - ra(c)**2
def hz(c: Nat) -> Real:
    return zb(c) - za(c)
def vol(c: Nat) -> Real:
    return hu(c) / 2 * hz(c)
def dd(c: Nat, p: Real) -> Real:
    return uc(c) + (zc(c) - p)**2
def Ze(k: Nat, a: Nat) -> Real:
    return ZZ(a) + (lam(k) if a == 1 else 0)
def lo(c: Nat, p: Real) -> Real:
    return max(1 / 400000, sqrt(ra(c)**2 + max(0, max(za(c) - p, p - zb(c)))**2))
def hi(c: Nat, p: Real) -> Real:
    return sqrt(rb(c)**2 + max(zb(c) - p, p - za(c))**2)
def chord(l: Real, h: Real, d: Real, x: Real, y: Real) -> Real:
    return (x * (l**2 + l * h + h**2 - d) - y) / (l * h * (l + h))
def aff(k: Nat, c: Nat, x: Real, y: Real, z: Real) -> Real:
    return sum(max(-Ze(k, a), 0) * (x / sqrt(dd(c, RR(a))) - (y + 2 * (zc(c) - RR(a)) * z) / (2 * sqrt(dd(c, RR(a)))**3)) - max(Ze(k, a), 0) * chord(lo(c, RR(a)), hi(c, RR(a)), dd(c, RR(a)), x, y + 2 * (zc(c) - RR(a)) * z) for a in range(4))
assert 1 < nr() and 0 < nz() and rr(0) == 0 and 20010 <= rr(nr()) and zz(0) <= -20010 and 20010 <= zz(nz())
assert all(rr(i) < rr(i + 1) and 0 <= rr(i) for i in range(nr()))
assert all(zz(i) < zz(i + 1) for i in range(nz()))
assert all(0 < qs(k, i) and 0 <= qq(k, i) for k in range(2) for i in range(nq(k)))
@table(2, nn, max(nq(0), nq(1)))
def BT(k: Nat, c: Nat, i: Nat) -> Real:
    return B0(dd(c, qz(k, i)) / (sm(k, c) + qs(k, i)))
c2 = 2 / sqrt(pi)
def KKt(k: Nat, c: Nat, i: Nat) -> Real:
    return c2 / sqrt(sm(k, c) + qs(k, i)) * BT(k, c, i)
def KDt(k: Nat, c: Nat, i: Nat) -> Real:
    s = sm(k, c) + qs(k, i)
    x = dd(c, qz(k, i)) / s
    return -(c2 / sqrt(s) * ((BT(k, c, i) - exp(-x)) / (2 * x) if 0.0000123 < x else boys(1, x)) / s)
@table(2, nn)
def WB(k: Nat, c: Nat) -> Real:
    return aff(k, c, 0, 1, 0) + sum(qq(k, i) * KDt(k, c, i) for i in range(nq(k)))
@table(2, nn)
def WA(k: Nat, c: Nat) -> Real:
    return aff(k, c, 1, 0, 0) + sum(qq(k, i) * KKt(k, c, i) for i in range(nq(k))) - KK(sm(k, c) + sm(k, c), 0) / 2 - rho(k) + min(WB(k, c), 0) * (hz(c)**2 / 4)
@table(2, nn)
def WC(k: Nat, c: Nat) -> Real:
    return aff(k, c, 0, 0, 1) + sum(qq(k, i) * KDt(k, c, i) * (2 * (zc(c) - qz(k, i))) for i in range(nq(k)))
@table(2, nn)
def kap(k: Nat, c: Nat) -> Real:
    return max(0, gam(k, c) + (abs(WB(k, c)) * (hu(c) / 2) + abs(WC(k, c)) * (hz(c) / 2)) - WA(k, c))
def tr(k: Nat, c: Nat) -> Real:
    return 0.9999 - kap(k, c) * (rb(c) / (ra(c) + rb(c)) * hr(c)**2 / 2)
def tz(k: Nat, c: Nat) -> Real:
    return 0.9999 - kap(k, c) * (hz(c)**2 / 4)
assert all(0 < sm(k, c) and 0 < gam(k, c) and 0 < tr(k, c) and 0 < tz(k, c) for k in range(2) for c in range(nn))
def cr(k: Nat, c: Nat) -> Real:
    return tr(k, c) * hz(c) / hr(c)
def cz(k: Nat, c: Nat) -> Real:
    return tz(k, c) * (hu(c) / 2) / hz(c)
def ser(a: Real, b: Real) -> Real:
    return a * b / (a + b)
@table(2, nn)
def kr(k: Nat, c: Nat) -> Real:
    return ser(cr(k, c) * rb(c), cr(k, c + 1) * ra(c + 1)) if c + 1 < nn and c % nr() + 1 < nr() else 0
@table(2, nn)
def kz(k: Nat, c: Nat) -> Real:
    return ser(cz(k, c), cz(k, c + nr())) if c + nr() < nn else 0
def pot(k: Nat, c: Nat) -> Real:
    return vol(c) * (WA(k, c) - (WB(k, c)**2 * hu(c)**2 + WC(k, c)**2 * hz(c)**2) / 12 / gam(k, c))
def ang(c: Nat) -> Real:
    return 0.9999 / 2 * (vol(c) / uc(c))
def edr(k: Nat, p: Nat, q: Nat) -> Real:
    return (kr(k, p) + (kr(k, p - 1) if 1 <= p else 0) if q == p else 0) - (kr(k, p) if q == p + 1 else 0)
def edz(k: Nat, p: Nat, q: Nat) -> Real:
    return (kz(k, p) + (kz(k, p - nr()) if nr() <= p else 0) if q == p else 0) - (kz(k, p) if q == p + nr() else 0)
def ent(k: Nat, m: Nat, p: Nat, q: Nat) -> Real:
    return (pot(k, p) + real(m)**2 * ang(p) if q == p else 0) + edr(k, p, q) + edz(k, p, q)
@table(2, 2, nn, 2, nr() + 1)
def VT(k: Nat, m: Nat, c: Nat, w: Nat, j: Nat) -> Real:
    return 0 if cnt(k, m) == 0 else (ent(k, m, c, c + j) - (0 if c == 0 else sum(VT(k, m, c - 1 - (8 * t + a), 0, (8 * t + a) + 1) * VT(k, m, c - 1 - (8 * t + a), 1, (8 * t + a) + 1 + j) for a in range(8) for t in range((min(c, nr() - j) + 7 - a) // 8)))) if w == 0 else VT(k, m, c, 0, j) / VT(k, m, c, 0, 0)
def UU(k: Nat, m: Nat, c: Nat, j: Nat) -> Real:
    return VT(k, m, c, 0, j)
assert all(cnt(k, m) == 0 or 0 < abs(UU(k, m, c, 0)) for k in range(2) for m in range(3) for c in range(nn))
assert all(cnt(k, m) == 0 or sum(1 if UU(k, m, c, 0) < 0 else 0 for c in range(nn)) <= cnt(k, m) for k in range(2) for m in range(3))
@table(2, 3, 8, nn)
def YY(k: Nat, m: Nat, j: Nat, c: Nat) -> Real:
    o = off(k, m) + j
    return (pot(k, c) + real(m)**2 * ang(c)) * vec(o, c) + (kr(k, c) * (vec(o, c) - vec(o, c + 1)) - (kr(k, c - 1) * (vec(o, c - 1) - vec(o, c - 1 + 1)) if 1 <= c else 0)) + (kz(k, c) * (vec(o, c) - vec(o, c + nr())) - (kz(k, c - nr()) * (vec(o, c - nr()) - vec(o, c - nr() + nr())) if nr() <= c else 0)) if j < cnt(k, m) or j == 0 else 0
assert all(psd(cnt(k, m), lambda i, j: -sum(YY(k, m, i, c) * vec(off(k, m) + j, c) for c in range(nn)) - (1.000001 if i == j else 0)) for k in range(2) for m in range(3))
def NY(k: Nat, m: Nat) -> Real:
    return sum(YY(k, m, j, c)**2 / vol(c) for j in range(cnt(k, m)) for c in range(nn))
def DD(k: Nat) -> Real:
    return sum(qq(k, i) * qq(k, j) * KK(qs(k, i) + qs(k, j), (qz(k, i) - qz(k, j))**2) for i in range(nq(k)) for j in range(nq(k))) / 2
def EL(k: Nat) -> Real:
    return 17 * rho(k) - DD(k) - 2 * (NY(k, 0) + 2 * NY(k, 1))
assert all(cnt(k, 2) == 0 and rho(k) <= -0.0011 and sum(max(Ze(k, a), 0) for a in range(4)) <= 20 for k in range(2))
# Trial determinant
def bd(a: Nat, b: Nat) -> Real:
    return sum((bc(a, k) - bc(b, k))**2 for k in range(3))
@table(nb(), nb())
def SS(a: Nat, b: Nat) -> Real:
    return exp(-bd(a, b) / (bw(a) + bw(b))) / sqrt(pi * (bw(a) + bw(b)))**3
@table(nb(), nb())
def pw(a: Nat, b: Nat) -> Real:
    return bw(a) * bw(b) / (bw(a) + bw(b))
@table(nb(), nb(), 3)
def pc(a: Nat, b: Nat, k: Nat) -> Real:
    return (bw(b) * bc(a, k) + bw(a) * bc(b, k)) / (bw(a) + bw(b))
@table(17, nb())
def CC(i: Nat, p: Nat) -> Real:
    return co(i, p) - sum(sum(co(i, a) * CC(j, b) * SS(a, b) for a in range(nb()) for b in range(nb())) / sum(CC(j, a) * CC(j, b) * SS(a, b) for a in range(nb()) for b in range(nb())) * CC(j, p) if j < i and (i < 9 or 9 <= j) else 0 for j in range(i))
@table(17)
def NN(i: Nat) -> Real:
    return sum(CC(i, a) * CC(i, b) * SS(a, b) for a in range(nb()) for b in range(nb()))
def TT(i: Nat) -> Real:
    return sum(CC(i, a) * CC(i, b) * (SS(a, b) * (2 / (bw(a) + bw(b)) - 4 * (bc(a, k) - bc(b, k))**2 / (bw(a) + bw(b))**2)) for k in range(3) for a in range(nb()) for b in range(nb()))
def VV(i: Nat, z: Real) -> Real:
    return sum(CC(i, a) * CC(i, b) * SS(a, b) * KK(pw(a, b), pc(a, b, 0)**2 + pc(a, b, 1)**2 + (pc(a, b, 2) - z)**2) for a in range(nb()) for b in range(nb()))
def er(a: Nat, b: Nat, c: Nat, d: Nat) -> Real:
    return KK(pw(a, b) + pw(c, d), sum((pc(a, b, k) - pc(c, d, k))**2 for k in range(3)))
@table(nb(), nb(), nb(), nb())
def ET(a: Nat, b: Nat, c: Nat, d: Nat) -> Real:
    return er(a, b, c, d) if a <= b and c <= d else 0
@table(2, nb(), nb())
def PP(s: Nat, a: Nat, b: Nat) -> Real:
    return sum((1 if i // 9 == s else 0) * CC(i, a) * CC(i, b) / NN(i) for i in range(17))
EE = sum(((PP(0, a, b) + PP(1, a, b)) * (PP(0, c, d) + PP(1, c, d)) - PP(0, a, d) * PP(0, c, b) - PP(1, a, d) * PP(1, c, b)) * (SS(a, b) * SS(c, d) * ET(min(a, b), max(a, b), min(c, d), max(c, d))) for a in range(nb()) for b in range(nb()) for c in range(nb()) for d in range(nb()))
EU = sum((TT(i) / 2 - sum(ZZ(a) * VV(i, RR(a)) for a in range(4))) / NN(i) for i in range(17)) + EE / 2
assert all(0 < bw(a) for a in range(nb())) and all(0 < NN(i) for i in range(17))
assert lam(0) < 0 and 0 < lam(1) and 3.13464 < show((EU - EL(0)) / lam(0)) and show((EU - EL(1)) / lam(1)) < 13.42843
assert all(0 < cnt(k, m) or (0 < vec(off(k, m), c) and 0 <= YY(k, m, 0, c) and 0 <= kr(k, c) and 0 <= kz(k, c)) for k in range(2) for m in range(3) for c in range(nn))
```

The certificate's arrays, by value or by size: bw: 90; bc: 90 × 3; co: 17 × 90; nr = 124; nz = 808; nb = 90; rr: 125; zz: 809; vec: 15 × 100317; nq = [41, 69]; qq: 2 × 200; qs: 2 × 200; qz: 2 × 200; sm: 2 × 100192; gam: 2 × 100192; lam = [-10.171801928771236, 2.9999]; rho = [-0.00111, -1.4403821227127864]; cnt = [[5, 0, 0], [6, 1, 0]]; off = [[0, 5, 6], [7, 13, 14]].

The calls to `show` printed:

```text
[3.134676291307172048322485 +/- 3.46e-25]
[13.42839759329402522742543 +/- 4.11e-24]
```

## Proof

Comments that start with `-->` or `/->` are Lean's own output: what is new in the first goal and its hypotheses before the next tactic, apart from very long entries. In them, … is a subterm that hasn't changed since that goal or hypothesis was last shown.

```lean
set_option maxHeartbeats 1000000
noncomputable section
open MeasureTheory Real Finset Numerics
def gs (s:ℝ) (a x:Space) : ℝ := exp (-‖a-x‖^2/s)/√(π*s)^3
lemma gs_pos {s:ℝ} (h:0<s) (a x) : 0<gs s a x := by unfold gs; /-> ⊢ 0 < rexp (-‖a - x‖ ^ 2 / s) / √(π * s) ^ 3 -/ positivity
lemma gs_symm (s a x) : gs s a x=gs s x a := by simp [gs,norm_sub_rev]
lemma nsq (x:Space) : ‖x‖^2=x 0^2+x 1^2+x 2^2 := by
  simp [EuclideanSpace.norm_sq_eq,Fin.sum_univ_three]
def HI {α} [MeasureSpace α] (f:α→ℝ) (v:ℝ) : Prop := Integrable f ∧ ∫ x,f x=v
section
variable {α:Type*} [MeasureSpace α] {f g:α→ℝ} {u v:ℝ}
lemma HI.of (h:∫ x,f x=v) (p:0<v) : HI f v := ⟨.of_integral_ne_zero (h ▸ p.ne'),h⟩
lemma HI.mul (h:HI f v) (c:ℝ) : HI (fun x=>c*f x) (c*v) := ⟨h.1.const_mul c,by rw [integral_const_mul,h.2]⟩
lemma HI.add (h:HI f v) (k:HI g u) : HI (fun x=>f x+g x) (v+u) := ⟨h.1.add k.1,by rw [integral_add h.1 k.1,h.2,k.2]⟩
lemma HI.sub (h:HI f v) (k:HI g u) : HI (fun x=>f x-g x) (v-u) := ⟨h.1.sub k.1,by rw [integral_sub h.1 k.1,h.2,k.2]⟩
lemma HI.sum {ι} (s:Finset ι) {f:ι→α→ℝ} {v:ι→ℝ} (h:∀i∈s,HI (f i) (v i)) : HI (fun x=>∑i∈s,f i x) (∑i∈s,v i) := …  -- left out, as it's much like another proof
lemma HI.cg (h:HI f v) (a:∀x,g x=f x) (b:u=v) : HI g u := by rwa [funext a,b]
lemma HI.self (h:Integrable f) : HI f (∫x,f x) := ⟨h,rfl⟩
lemma HI.nn (h:HI f v) (a:∀x,0 ≤ f x) : 0 ≤ v := h.2 ▸ integral_nonneg a
lemma HI.le (h:HI f v) (k:HI g u) (a:∀ᵐ x,f x ≤ g x) : v ≤ u := h.2 ▸ k.2 ▸ integral_mono_ae h.1 k.1 a
lemma HI.comp {β} [MeasureSpace β] {e:β→α} (h:HI f v) (m:MeasurePreserving e) : HI (fun x=>f (e x)) v :=
  ⟨m.integrable_comp_of_integrable h.1,by rw [←integral_map m.aemeasurable (m.map_eq.symm ▸ h.1.1),m.map_eq,h.2]⟩
lemma HI.prod {β} [MeasureSpace β] [SFinite (volume:Measure α)] [SFinite (volume:Measure β)] {g:β→ℝ} (h:HI f v) (k:HI g u) : HI (fun x:α×β=>f x.1*g x.2) (v*u) :=
  ⟨h.1.mul_prod k.1,by rw [←h.2,←k.2];/-> ⊢ ∫ (x : α × β), (fun x => f x.1 * g x.2) x = (∫ (x : α), f x) * ∫ (x : β), g x -/ exact integral_prod_mul f g⟩
end
macro "sc" : tactic => `(tactic| refine Finset.sum_congr rfl fun _ _ => ?_)
lemma gs_int {s:ℝ} (h:0<s) (a) : HI (gs s a) 1 := by
  refine .of ?_ one_pos
  --> ⊢ ∫ (x : Space), gs s a x = 1
  unfold gs
  --> ⊢ ∫ (x : Space), rexp (-‖a - x‖ ^ 2 / s) / √(π * s) ^ 3 = 1
  rw [integral_div,integral_sub_left_eq_self (fun x:Space=>exp (-‖x‖^2/s))]
  --> ⊢ (∫ (x : Space), rexp (-‖x‖ ^ 2 / s) ∂volume) / √(π * s) ^ 3 = 1
  have := GaussianFourier.integral_rexp_neg_mul_sq_norm (V:=Space) (inv_pos.2 h)
  --> this : ∫ (v : Space), rexp (-s⁻¹ * ‖v‖ ^ 2) = (π / s⁻¹) ^ (↑(Module.finrank ℝ Space) / 2)
  simp_rw [show ∀x:ℝ,-x/s= -s⁻¹*x by intro x;/-> x : ℝ -/ ring]
  --> ⊢ (∫ (x : Space), rexp (-s⁻¹ * ‖x‖ ^ 2) ∂volume) / √(π * s) ^ 3 = 1
  rw [this,div_eq_one_iff_eq (by positivity),sqrt_eq_rpow,←rpow_natCast,←rpow_mul (by positivity)]
  --> ⊢ (π / s⁻¹) ^ (↑(Module.finrank ℝ Space) / 2) = (π * s) ^ (1 / 2 * ↑3)
  norm_num
def cen (s t:ℝ) (a b:Space) : Space := (s+t)⁻¹•(t•a+s•b)
lemma gs_mul {s t:ℝ} (h:0<s) (k:0<t) (a b x) : gs s a x*gs t b x=gs (s+t) a b*gs (s*t/(s+t)) (cen s t a b) x := by
  simp only [gs,div_mul_div_comm,←exp_add,←mul_pow]
  --> ⊢ rexp (-‖a - x‖ ^ 2 / s + -‖b - x‖ ^ 2 / t) / (√(π * s) * √(π * t)) ^ 3 = rexp (-‖a - b‖ ^ 2 / (s + t) + -‖cen s t a b - x‖ ^ 2 / (s * t / (s + t))) / (√(π * (s + t)) * √(π * (s * t / (s + t)))) ^ 3
  congr 2
  --> ⊢ -‖a - x‖ ^ 2 / s + -‖b - x‖ ^ 2 / t = -‖a - b‖ ^ 2 / (s + t) + -‖cen s t a b - x‖ ^ 2 / (s * t / (s + t))
  · simp only [nsq];simp [cen];field_simp;ring
  --> ⊢ √(π * s) * √(π * t) = √(π * (s + t)) * √(π * (s * t / (s + t)))
  · rw [←sqrt_mul (by positivity),←sqrt_mul (by positivity)];congr 1;/-> ⊢ π * s * (π * t) = π * (s + t) * (π * (s * t / (s + t))) -/ field_simp
lemma gs_conv {s t:ℝ} (h:0<s) (k:0<t) (a b) : HI (fun x=>gs s a x*gs t b x) (gs (s+t) a b) :=
  ((gs_int (by positivity) _).mul _).cg (gs_mul h k a b) (by simp)
def Kc (s:ℝ) (a b:Space) : ℝ := ∫ t in Set.Ioi 0,π*gs (s+t) a b
lemma Kc_sub {s:ℝ} (h:0 ≤ s) (a b) : Kc s a b=2/√π*∫u in {u:ℝ|0<u∧s*u^2<1},exp (-‖a-b‖^2*u^2) := by
  have m : MeasurableSet {u:ℝ|0<u∧s*u^2<1} := by measurability
  have e : (fun u:ℝ=>(u^2)⁻¹-s) '' {u:ℝ|0<u∧s*u^2<1}=Set.Ioi 0 := by
    ext t;constructor
    --> t : ℝ  ⊢ t ∈ (fun u => (u ^ 2)⁻¹ - s) '' {u | 0 < u ∧ s * u ^ 2 < 1} → t ∈ Set.Ioi 0
    · rintro ⟨u,⟨p,q⟩,rfl⟩
      --> u : ℝ;  p : 0 < u;  q : s * u ^ 2 < 1  ⊢ (fun u => (u ^ 2)⁻¹ - s) u ∈ Set.Ioi 0
      simp only [Set.mem_Ioi,sub_pos];/-> ⊢ s < (u ^ 2)⁻¹ -/ rwa [←one_div,lt_div_iff₀ (by positivity)]
    --> t : ℝ  ⊢ t ∈ Set.Ioi 0 → t ∈ (fun u => (u ^ 2)⁻¹ - s) '' {u | 0 < u ∧ s * u ^ 2 < 1}
    · intro (p:0<t)
      --> p : 0 < t
      have q : √((s+t)⁻¹)^2=(s+t)⁻¹ := sq_sqrt (by positivity)
      refine ⟨√((s+t)⁻¹),⟨by positivity,?_⟩,by simp only [q];/-> ⊢ (s + t)⁻¹⁻¹ - s = t -/ simp⟩
      --> ⊢ s * √(s + t)⁻¹ ^ 2 < 1
      rw [q,mul_inv_lt_iff₀ (by positivity)];/-> ⊢ s < 1 * (s + t) -/ linarith
  rw [Kc,←e,integral_image_eq_integral_abs_deriv_smul m (f':=fun u=> -(2/u^3)),←integral_const_mul]
  --> ⊢ ∫ (x : ℝ) in {u | 0 < u ∧ s * u ^ 2 < 1}, |(-(2 / x ^ 3))| • (π * gs (s + ((x ^ 2)⁻¹ - s)) a b) = ∫ (a_1 : ℝ) in {u | 0 < u ∧ s * u ^ 2 < 1}, 2 / √π * rexp (-‖a - b‖ ^ 2 * a_1 ^ 2)
  · refine setIntegral_congr_fun m fun u ⟨p,_⟩=>?_
    --> u : ℝ;  x✝ : u ∈ {u | 0 < u ∧ s * u ^ 2 < 1};  p : 0 < u;  right✝ : s * u ^ 2 < 1
    --> ⊢ |(-(2 / u ^ 3))| • (π * gs (s + ((u ^ 2)⁻¹ - s)) a b) = 2 / √π * rexp (-‖a - b‖ ^ 2 * u ^ 2)
    simp only [gs,add_sub_cancel,sqrt_mul pi_pos.le,sqrt_inv,sqrt_sq p.le,div_inv_eq_mul,abs_neg,smul_eq_mul]
    --> ⊢ |2 / u ^ 3| * (π * (rexp (-‖a - b‖ ^ 2 * u ^ 2) / (√π * u⁻¹) ^ 3)) = 2 / √π * rexp (-‖a - b‖ ^ 2 * u ^ 2)
    rw [abs_of_pos (by positivity)];field_simp;/-> ⊢ π = √π ^ 2 -/ rw [sq_sqrt pi_pos.le]
  --> ⊢ ∀ x ∈ {u | 0 < u ∧ s * u ^ 2 < 1}, HasDerivWithinAt (fun u => (u ^ 2)⁻¹ - s) (-(2 / x ^ 3)) {u | 0 < u ∧ s * u ^ 2 < 1} x
  · rintro u ⟨p,_⟩
    --> u : ℝ;  p : 0 < u;  right✝ : s * u ^ 2 < 1
    --> ⊢ HasDerivWithinAt (fun u => (u ^ 2)⁻¹ - s) (-(2 / u ^ 3)) {u | 0 < u ∧ s * u ^ 2 < 1} u
    exact ((((hasDerivAt_pow 2 u).inv (by positivity)).sub_const s).congr_deriv (by norm_num;field_simp)).hasDerivWithinAt
  --> ⊢ Set.InjOn (fun u => (u ^ 2)⁻¹ - s) {u | 0 < u ∧ s * u ^ 2 < 1}
  · rintro u ⟨p,_⟩ v ⟨q,_⟩ r
    --> u : ℝ;  p : 0 < u;  right✝¹ : s * u ^ 2 < 1;  v : ℝ;  q : 0 < v;  right✝ : s * v ^ 2 < 1
    --> r : (fun u => (u ^ 2)⁻¹ - s) u = (fun u => (u ^ 2)⁻¹ - s) v  ⊢ u = v
    simpa [sq_eq_sq₀ p.le q.le] using r
lemma Kc0 (a b) : Kc 0 a b=1/‖a-b‖ := by
  rw [Kc_sub le_rfl]
  --> ⊢ 2 / √π * ∫ (u : ℝ) in {u | 0 < u ∧ 0 * u ^ 2 < 1}, rexp (-‖a - b‖ ^ 2 * u ^ 2) = 1 / ‖a - b‖
  simp only [zero_mul,zero_lt_one,and_true]
  --> ⊢ 2 / √π * ∫ (u : ℝ) in {u | 0 < u}, rexp (-‖a - b‖ ^ 2 * u ^ 2) = 1 / ‖a - b‖
  erw [integral_gaussian_Ioi]
  --> ⊢ 2 / √π * (√(π / ‖a - b‖ ^ 2) / 2) = 1 / ‖a - b‖
  rw [sqrt_div pi_pos.le,sqrt_sq (norm_nonneg _)];/-> ⊢ 2 / √π * (√π / ‖a - b‖ / 2) = 1 / ‖a - b‖ -/ field_simp
lemma B0_eq (x) : B0 x=boys 0 x := …  -- left out, as it's much like another proof
lemma B1_eq (x) : B1 x=boys 1 x := by
  unfold B1;split_ifs with h
  swap;/-> h : ¬123e-7 < x  ⊢ boys 1 x = boys 1 x -/ rfl
  --> h : 123e-7 < x  ⊢ (B0 x - rexp (-x)) / (2 * x) = boys 1 x
  have p : 0<x := by linarith
  have := intervalIntegral.integral_eq_sub_of_hasDerivAt (a:=0) (b:=1) (f:=fun t=>t*exp (-x*t^2)) (f':=fun t=>exp (-x*t^2)-2*x*(t^2*exp (-x*t^2)))
    (fun t _=>((hasDerivAt_id' t).mul ((hasDerivAt_pow 2 t).const_mul (-x)).exp).congr_deriv (by norm_num;ring)) (Continuous.intervalIntegrable (by fun_prop) _ _)
  --> this : ∫ (y : ℝ) in 0..1, rexp (-x * y ^ 2) - 2 * x * (y ^ 2 * rexp (-x * y ^ 2)) = 1 * rexp (-x * 1 ^ 2) - 0 * rexp (-x * 0 ^ 2)
  rw [intervalIntegral.integral_sub (Continuous.intervalIntegrable (by fun_prop) _ _) (Continuous.intervalIntegrable (by fun_prop) _ _)] at this
  --> this : (∫ (x_1 : ℝ) in 0..1, rexp (-x * x_1 ^ 2)) - ∫ (x_1 : ℝ) in 0..1, 2 * x * (x_1 ^ 2 * rexp (-x * x_1 ^ 2)) = …
  rw [B0_eq,div_eq_iff (by positivity)]
  --> ⊢ boys 0 x - rexp (-x) = boys 1 x * (2 * x)
  simp [boys] at *;/-> this : (∫ (x_1 : ℝ) in 0..1, rexp (-(x * x_1 ^ 2))) - 2 * x * ∫ (x_1 : ℝ) in 0..1, x_1 ^ 2 * rexp (-(x * x_1 ^ 2)) = rexp (-x)  ⊢ (∫ (t : ℝ) in 0..1, rexp (-(x * t ^ 2))) - rexp (-x) = (∫ (t : ℝ) in 0..1, t ^ 2 * rexp (-(x * t ^ 2))) * (2 * x) -/ linarith
lemma Kc_eq {s:ℝ} (h:0<s) (a b) : Kc s a b=KK s (‖a-b‖^2) := by
  have p := sqrt_pos.2 h
  --> p : 0 < √s
  have e : {u:ℝ|0<u∧s*u^2<1}=Set.Ioo 0 (1/√s) := by
    ext u;refine and_congr_right fun q=>?_
    --> u : ℝ;  q : 0 < u  ⊢ s * u ^ 2 < 1 ↔ u < 1 / √s
    rw [lt_div_iff₀ p,←sq_lt_one_iff₀ (a:=u*√s) (by positivity),mul_pow,sq_sqrt h.le,mul_comm]
  rw [Kc_sub h.le,e,←integral_Ioc_eq_integral_Ioo,←intervalIntegral.integral_of_le (by positivity),KK,B0_eq]
  --> ⊢ 2 / √π * ∫ (x : ℝ) in 0..1 / √s, rexp (-‖a - b‖ ^ 2 * x ^ 2) = 2 / √π / √s * boys 0 (‖a - b‖ ^ 2 / s)
  have := intervalIntegral.integral_comp_div (a:=0) (b:=1) (fun t=>exp (-‖a-b‖^2*t^2)) p.ne'
  --> this : ∫ (x : ℝ) in 0..1, rexp (-‖a - b‖ ^ 2 * (x / √s) ^ 2) = √s • ∫ (x : ℝ) in 0 / √s..1 / √s, rexp (-‖a - b‖ ^ 2 * x ^ 2)
  have q : boys 0 (‖a-b‖^2/s)=∫t in (0:ℝ)..1,exp (-‖a-b‖^2*(t/√s)^2) := by
    unfold boys;congr 1;ext t;rw [div_pow,sq_sqrt h.le];simp;/-> t : ℝ  ⊢ ‖a - b‖ ^ 2 / s * t ^ 2 = ‖a - b‖ ^ 2 * (t ^ 2 / s) -/ ring
  rw [q,this,zero_div,smul_eq_mul,←mul_assoc,div_mul_cancel₀ _ p.ne']
lemma Kc_pos {s:ℝ} (h:0<s) (a b) : 0<Kc s a b := by
  rw [Kc_eq h,KK,B0_eq]
  --> ⊢ 0 < 2 / √π / √s * boys 0 (‖a - b‖ ^ 2 / s)
  refine mul_pos (by positivity) (intervalIntegral.intervalIntegral_pos_of_pos (Continuous.intervalIntegrable (by fun_prop) _ _) (by simp [exp_pos]) one_pos)
lemma Kc_int {s:ℝ} (h:0<s) (a b) : Integrable (fun t=>π*gs (s+t) a b) (volume.restrict (Set.Ioi 0)) := .of_integral_ne_zero (Kc_pos h a b).ne'
lemma Kc_symm (s a b) : Kc s a b=Kc s b a := by simp only [Kc,gs_symm _ a b]
lemma Kc_le {s:ℝ} (h:0 ≤ s) {a b} (n:a≠b) : Kc s a b ≤ 1/‖a-b‖ := by
  rw [←Kc0,Kc_sub h,Kc_sub le_rfl]
  --> ⊢ 2 / √π * ∫ (u : ℝ) in {u | 0 < u ∧ s * u ^ 2 < 1}, rexp (-‖a - b‖ ^ 2 * u ^ 2) ≤ 2 / √π * ∫ (u : ℝ) in {u | 0 < u ∧ 0 * u ^ 2 < 1}, rexp (-‖a - b‖ ^ 2 * u ^ 2)
  refine mul_le_mul_of_nonneg_left (setIntegral_mono_set (integrable_exp_neg_mul_sq (pow_pos (norm_sub_pos_iff.2 n) 2)).integrableOn (.of_forall fun _=>(exp_pos _).le) (.of_forall fun u k=>⟨k.1,by simp⟩)) (by positivity)
lemma Kc_conv {s t:ℝ} (h:0<s) (k:0 ≤ t) (a b) : HI (fun x=>gs s a x*Kc t x b) (Kc (s+t) a b) := by
  refine .of ?_ (Kc_pos (by positivity) _ _)
  --> ⊢ ∫ (x : Space), gs s a x * Kc t x b = Kc (s + t) a b
  have H (u:ℝ) (p:0<u) : HI (fun x=>gs s a x*(π*gs (t+u) x b)) (π*gs (s+t+u) a b) :=
    ((gs_conv h (t:=t+u) (by positivity) a b).mul π).cg (fun x=>by rw [gs_symm _ x b];ring) (by rw [add_assoc])
  unfold Kc
  --> ⊢ ∫ (x : Space), gs s a x * ∫ (t_1 : ℝ) in Set.Ioi 0, π * gs (t + t_1) x b = ∫ (t_1 : ℝ) in Set.Ioi 0, π * gs (s + t + t_1) a b
  simp_rw [←integral_const_mul]
  --> ⊢ ∫ (x : Space), ∫ (a_1 : ℝ) in Set.Ioi 0, gs s a x * (π * gs (t + a_1) x b) = …
  rw [integral_integral_swap]
  --> ⊢ ∫ (y : ℝ) in Set.Ioi 0, ∫ (x : Space), gs s a x * (π * gs (t + y) x b) = …
  · exact setIntegral_congr_fun measurableSet_Ioi fun u p=>(H u p).2
  --> ⊢ Integrable (Function.uncurry fun x a_1 => gs s a x * (π * gs (t + a_1) x b)) (volume.prod (volume.restrict (Set.Ioi 0)))
  refine (integrable_prod_iff' (Measurable.aestronglyMeasurable (by unfold gs Function.uncurry;fun_prop))).2 ⟨?_,(Kc_int (s:=s+t) (by positivity) a b).congr ?_⟩ <;> filter_upwards [ae_restrict_mem measurableSet_Ioi] with u (p:0<u)
  --> u : ℝ;  p : 0 < u
  --> ⊢ Integrable (fun x => Function.uncurry (fun x a_1 => gs s a x * (π * gs (t + a_1) x b)) (x, u)) volume
  · exact (H u p).1
  --> u : ℝ;  p : 0 < u
  --> ⊢ π * gs (s + t + u) a b = ∫ (x : Space), ‖Function.uncurry (fun x a_1 => gs s a x * (π * gs (t + a_1) x b)) (x, u)‖
  rw [←(H u p).2];congr 1;ext x
  --> x : Space  ⊢ (fun x => gs s a x * (π * gs (t + u) x b)) x = …
  exact (norm_of_nonneg (by unfold gs;positivity)).symm
lemma Kc_psd {ι} (S:Finset ι) (q s:ι→ℝ) (a:ι→Space) (h:∀i∈S,0<s i) : 0 ≤ ∑i∈S,∑j∈S,q i*q j*Kc (s i+s j) (a i) (a j) := by
  refine @HI.nn ℝ ⟨volume.restrict (Set.Ioi 0)⟩ (fun t=>|∑i∈S,∑j∈S,q i*q j*(π*gs (s i+s j+t) (a i) (a j))|) _ ?_ fun _=>abs_nonneg _
  --> ⊢ HI (fun t => |∑ i ∈ S, ∑ j ∈ S, q i * q j * (π * gs (s i + s j + t) (a i) (a j))|) (∑ i ∈ S, …)
  have H := @HI.sum ℝ ⟨volume.restrict (Set.Ioi 0)⟩ _ S _ _ fun i hi=> @HI.sum ℝ ⟨volume.restrict (Set.Ioi 0)⟩ _ S _ _ fun j hj=> @HI.mul ℝ ⟨volume.restrict (Set.Ioi 0)⟩ _ (Kc (s i+s j) (a i) (a j)) ⟨Kc_int (add_pos (h i hi) (h j hj)) (a i) (a j),rfl⟩ (q i*q j)
  --> H : HI (fun x => ∑ i ∈ S, ∑ i_1 ∈ S, q i * q i_1 * (π * gs (s i + s i_1 + x) (a i) (a i_1))) (∑ i ∈ S, ∑ i_1 ∈ S, q i * q i_1 * Kc (s i + s i_1) (a i) (a i_1))
  refine (fun e=>⟨H.1.congr e,(integral_congr_ae e).symm.trans H.2⟩) ?_
  --> ⊢ (fun x => ∑ i ∈ S, ∑ i_1 ∈ S, q i * q i_1 * (π * gs (s i + s i_1 + x) (a i) (a i_1))) =ᵐ[volume] fun t => …
  filter_upwards [ae_restrict_mem (μ:=volume) (measurableSet_Ioi (a:=(0:ℝ)))] with t (p:0<t)
  --> t : ℝ;  p : 0 < t  ⊢ ∑ i ∈ S, ∑ i_1 ∈ S, q i * q i_1 * (π * gs (s i + s i_1 + t) (a i) (a i_1)) = …
  refine (abs_of_nonneg ?_).symm
  --> ⊢ 0 ≤ ∑ i ∈ S, ∑ i_1 ∈ S, q i * q i_1 * (π * gs (s i + s i_1 + t) (a i) (a i_1))
  refine HI.nn (f:=fun x=>π*(∑i∈S,q i*gs (s i+t/2) (a i) x)^2) ?_ fun x=>by positivity
  --> ⊢ HI (fun x => π * (∑ i ∈ S, q i * gs (s i + t / 2) (a i) x) ^ 2) (∑ i ∈ S, …)
  refine (HI.sum S fun i hi=>HI.sum S fun j hj=>(gs_conv (add_pos (h i hi) (half_pos p)) (add_pos (h j hj) (half_pos p)) (a i) (a j)).mul (q i*q j*π)).cg (fun x=>?_) ?_
  --> x : Space
  --> ⊢ … = ∑ i ∈ S, ∑ i_1 ∈ S, q i * q i_1 * π * (gs (s i + t / 2) (a i) x * gs (s i_1 + t / 2) (a i_1) x)
  · rw [sq,sum_mul_sum];simp only [mul_sum];sc;sc;/-> x✝³ : ι;  x✝² : x✝³ ∈ S;  x✝¹ : ι;  x✝ : x✝¹ ∈ S  ⊢ π * (q x✝³ * gs (s x✝³ + t / 2) (a x✝³) x * (q x✝¹ * gs (s x✝¹ + t / 2) (a x✝¹) x)) = q x✝³ * q x✝¹ * π * (gs (s x✝³ + t / 2) (a x✝³) x * gs (s x✝¹ + t / 2) (a x✝¹) x) -/ ring
  --> ⊢ ∑ i ∈ S, … = ∑ i ∈ S, ∑ i_1 ∈ S, q i * q i_1 * π * gs (s i + t / 2 + (s i_1 + t / 2)) (a i) (a i_1)
  · sc;sc;/-> x✝³ : ι;  x✝² : x✝³ ∈ S;  x✝¹ : ι;  x✝ : x✝¹ ∈ S  ⊢ q x✝³ * q x✝¹ * (π * gs (s x✝³ + s x✝¹ + t) (a x✝³) (a x✝¹)) = q x✝³ * q x✝¹ * π * gs (s x✝³ + t / 2 + (s x✝¹ + t / 2)) (a x✝³) (a x✝¹) -/ ring_nf
lemma KK_tan (s d e:ℝ) : KK s d+KD s d*(e-d) ≤ KK s e := by
  have (x y:ℝ) : boys 0 x+(x-y)*boys 1 x ≤ boys 0 y := by
    unfold boys
    rw [←intervalIntegral.integral_const_mul,←intervalIntegral.integral_add]
    apply intervalIntegral.integral_mono_on zero_le_one
    --> ⊢ IntervalIntegrable (fun u => u ^ (2 * 0) * rexp (-x * u ^ 2) + (x - y) * (u ^ (2 * 1) * rexp (-x * u ^ 2))) volume 0 1
    any_goals exact Continuous.intervalIntegrable (by fun_prop) _ _
    --> ⊢ ∀ x_1 ∈ Set.Icc 0 1, … ≤ x_1 ^ (2 * 0) * rexp (-y * x_1 ^ 2)
    intro t _
    --> t : ℝ;  a✝ : t ∈ Set.Icc 0 1
    --> ⊢ t ^ (2 * 0) * rexp (-x * t ^ 2) + (x - y) * (t ^ (2 * 1) * rexp (-x * t ^ 2)) ≤ t ^ (2 * 0) * rexp (-y * t ^ 2)
    have := mul_le_mul_of_nonneg_left (add_one_le_exp ((x-y)*t^2)) (exp_pos (-x*t^2)).le
    --> this : rexp (-x * t ^ 2) * ((x - y) * t ^ 2 + 1) ≤ rexp (-x * t ^ 2) * rexp ((x - y) * t ^ 2)
    rw [←exp_add] at this
    --> this : rexp (-x * t ^ 2) * ((x - y) * t ^ 2 + 1) ≤ rexp (-x * t ^ 2 + (x - y) * t ^ 2)
    ring_nf at *;/-> this : t ^ 2 * x * rexp (-(t ^ 2 * x)) - t ^ 2 * rexp (-(t ^ 2 * x)) * y + rexp (-(t ^ 2 * x)) ≤ rexp (-(t ^ 2 * y))  ⊢ t ^ 2 * x * rexp (-(t ^ 2 * x)) - t ^ 2 * rexp (-(t ^ 2 * x)) * y + rexp (-(t ^ 2 * x)) ≤ rexp (-(t ^ 2 * y)) -/ linarith
  have := mul_le_mul_of_nonneg_left (this (d/s) (e/s)) (show 0 ≤ 2/√π/√s by positivity)
  --> this : 2 / √π / √s * (boys 0 (d / s) + (d / s - e / s) * boys 1 (d / s)) ≤ 2 / √π / √s * boys 0 (e / s)
  simp only [KK,KD,B0_eq,B1_eq];/-> ⊢ 2 / √π / √s * boys 0 (d / s) + -(2 / √π / √s * boys 1 (d / s) / s) * (e - d) ≤ 2 / √π / √s * boys 0 (e / s) -/ linear_combination this
lemma gs_nuc {s:ℝ} (h:0<s) (a b) : HI (fun x=>gs s a x*(1/‖x-b‖)) (Kc s a b) := by
  simpa only [Kc0,add_zero] using Kc_conv h le_rfl a b
lemma gs_two {s t:ℝ} (h:0<s) (k:0<t) (a b) : HI (fun x:Space×Space=>gs s a x.1*(gs t b x.2*(1/‖x.2-x.1‖))) (Kc (s+t) a b) := by
  have H (x) := (gs_nuc k b x).mul (gs s a x)
  --> H : ∀ (x : Space), HI (fun x_1 => gs s a x * (gs t b x_1 * (1 / ‖x_1 - x‖))) (gs s a x * Kc t b x)
  simp only [Kc_symm t b] at H
  --> H : ∀ (x : Space), HI (fun x_1 => gs s a x * (gs t b x_1 * (1 / ‖x_1 - x‖))) (gs s a x * Kc t x b)
  have C := Kc_conv h k.le a b
  --> C : HI (fun x => gs s a x * Kc t x b) (Kc (s + t) a b)
  have I : Integrable (fun x:Space×Space=>gs s a x.1*(gs t b x.2*(1/‖x.2-x.1‖))) (volume.prod volume) := by
    refine (integrable_prod_iff (Measurable.aestronglyMeasurable (by unfold gs;fun_prop))).2 ⟨.of_forall fun x=>(H x).1,C.1.congr (.of_forall fun x=>?_)⟩
    --> x : Space
    --> ⊢ (fun x => gs s a x * Kc t x b) x = (fun x => ∫ (y : Space), ‖gs s a (x, y).1 * (gs t b (x, y).2 * (1 / ‖(x, y).2 - (x, y).1‖))‖) x
    dsimp only;rw [←(H x).2];congr 1;ext y
    --> y : Space
    --> ⊢ (fun x_1 => gs s a x * (gs t b x_1 * (1 / ‖x_1 - x‖))) y = ‖gs s a x * (gs t b y * (1 / ‖y - x‖))‖
    exact (norm_of_nonneg (by unfold gs;positivity)).symm
  refine ⟨I,(integral_prod _ I).trans ?_⟩
  --> ⊢ ∫ (x : Space) (y : Space), gs s a (x, y).1 * (gs t b (x, y).2 * (1 / ‖(x, y).2 - (x, y).1‖)) = Kc (s + t) a b
  simp only [(H _).2,C.2]
end
noncomputable section
open MeasureTheory Real Finset Function
variable {n:ℕ}
lemma HI.pi {f:Fin n→Space→ℝ} {v:Fin n→ℝ} (h:∀i,HI (f i) (v i)) : HI (fun x:Fin n→Space=>∏i,f i (x i)) (∏i,v i) := …  -- left out, as it's much like another proof
lemma mpS (i:Fin (n+1)) : MeasurePreserving (fun x:Fin (n+1)→Space=>(x i,fun k=>x (i.succAbove k))) := volume_preserving_piFinSuccAbove (fun _=>Space) i
lemma mpI (i:Fin (n+1)) : MeasurePreserving (fun x:Space×(Fin n→Space)=>(i.insertNth x.1 x.2:Fin (n+1)→Space)) := (volume_preserving_piFinSuccAbove (fun _=>Space) i).symm
lemma pi1 {f:Fin (n+1)→Space→ℝ} {v:Fin (n+1)→ℝ} (h:∀i,HI (f i) (v i)) (i) {w:Space→ℝ} {u} (k:HI w u) :
    HI (fun x:Fin (n+1)→Space=>w (x i)*∏l,if l=i then 1 else f l (x l)) (u*∏l,if l=i then 1 else v l) := by
  refine ((k.prod (HI.pi fun l=>h (i.succAbove l))).comp (mpS i)).cg (fun x=>?_) ?_ <;> simp [Fin.prod_univ_succAbove _ i]
lemma pi2 {f:Fin (n+2)→Space→ℝ} {v:Fin (n+2)→ℝ} (h:∀i,HI (f i) (v i)) {i j} (ne:j≠i) {u} (k:HI (fun x:Space×Space=>f i x.1*(f j x.2*(1/‖x.2-x.1‖))) u) :
    HI (fun x:Fin (n+2)→Space=>1/‖x i-x j‖*∏l,f l (x l)) (u*∏l,if l=i∨l=j then 1 else v l) := by
  obtain ⟨j,rfl⟩ := Fin.exists_succAbove_eq ne
  --> j : Fin (n + 1);  ne : i.succAbove j ≠ i
  --> k : HI (fun x => f i x.1 * (f (i.succAbove j) x.2 * (1 / ‖x.2 - x.1‖))) u
  --> ⊢ HI (fun x => 1 / ‖x i - x (i.succAbove j)‖ * ∏ l, f l (x l)) (u * ∏ l, if l = i ∨ l = i.succAbove j then 1 else v l)
  have m := (volume_preserving_prodAssoc.symm).comp (((MeasurePreserving.id (volume:Measure Space)).prod (mpS j)).comp (mpS i))
  --> m : MeasurePreserving (⇑MeasurableEquiv.prodAssoc.symm ∘ (Prod.map id fun x => (x j, fun k => x (j.succAbove k))) ∘ fun x => (x i, fun k => x (i.succAbove k))) volume volume
  refine ((k.prod (HI.pi fun l=>h (i.succAbove (j.succAbove l)))).comp m).cg (fun x=>?_) ?_ <;> rw [Fin.prod_univ_succAbove _ i,Fin.prod_univ_succAbove _ j]
  --> x : Fin (n + 1 + 1) → Space  ⊢ (long)
  · simp [MeasurableEquiv.prodAssoc,norm_sub_rev (x i)];/-> ⊢ ‖x (i.succAbove j) - x i‖⁻¹ * (f i (x i) * (f (i.succAbove j) (x (i.succAbove j)) * ∏ i_1, f (i.succAbove (j.succAbove i_1)) (x (i.succAbove (j.succAbove i_1))))) = f i (x i) * (f (i.succAbove j) (x (i.succAbove j)) * ‖x (i.succAbove j) - x i‖⁻¹) * ∏ i_1, f (i.succAbove (j.succAbove i_1)) (x (i.succAbove (j.succAbove i_1))) -/ ring
  --> ⊢ u * ((if i = i ∨ i = i.succAbove j then 1 else v i) * ((if i.succAbove j = i ∨ i.succAbove j = i.succAbove j then 1 else v (i.succAbove j)) * ∏ i_1, if i.succAbove (j.succAbove i_1) = i ∨ i.succAbove (j.succAbove i_1) = i.succAbove j then 1 else v (i.succAbove (j.succAbove i_1)))) = u * ∏ i_1, v (i.succAbove (j.succAbove i_1))
  · simp
lemma prod_ex (f:Fin (n+1)→ℝ) (i) : ∏l,f l=f i*∏l,if l=i then 1 else f l := by simp [Fin.prod_univ_succAbove _ i]
lemma liftN {F:(Fin (n+1)→Space)→ℝ} {v} (h:HI F v) (i) (p:∀x,0 ≤ ∫t,F (update x i t)) : 0 ≤ v := by
  have k := h.comp (mpI i)
  --> k : HI (fun x => F (i.insertNth x.1 x.2)) v
  rw [←k.2];erw [integral_prod_symm _ k.1]
  --> ⊢ 0 ≤ ∫ (y : Fin n → Space) (x : Space), F (i.insertNth (x, y).1 (x, y).2)
  exact integral_nonneg fun y=>by simpa using p (i.insertNth 0 y)
def exch (i:Fin n) (p:Space×(Fin n→Space)) := (p.2 i,update p.2 i p.1)
lemma mpE (i:Fin (n+1)) : MeasurePreserving (exch i) := by
  have I := MeasurePreserving.id (volume:Measure Space)
  --> I : MeasurePreserving id volume volume
  have m := (I.prod (mpI i)).comp (volume_preserving_prodAssoc.comp (((Measure.measurePreserving_swap (μ:=(volume:Measure Space)) (ν:=(volume:Measure Space))).prod (.id (volume:Measure (Fin n→Space)))).comp (volume_preserving_prodAssoc.symm.comp (I.prod (mpS i)))))
  --> m : MeasurePreserving ((Prod.map id fun x => i.insertNth x.1 x.2) ∘ ⇑MeasurableEquiv.prodAssoc ∘ Prod.map Prod.swap id ∘ ⇑MeasurableEquiv.prodAssoc.symm ∘ Prod.map id fun x => (x i, fun k => x (i.succAbove k))) (volume.prod volume) (volume.prod volume)
  have e : exch i=fun p=>(p.2 i,i.insertNth p.1 (i.removeNth p.2)) := by ext1 p;/-> p : Space × (Fin (n + 1) → Space)  ⊢ exch i p = (p.2 i, i.insertNth p.1 (i.removeNth p.2)) -/ simp [exch]
  rw [e];/-> ⊢ MeasurePreserving (fun p => (p.2 i, i.insertNth p.1 (i.removeNth p.2))) volume volume -/ exact m
lemma pauli {ψ:(Fin (n+1)→Space)→ℝ} {y:Space→ℝ} (hp:MemLp ψ 2) (h1:∫x,ψ x^2=1) (hy:MemLp y 2) :
    ∃ o:Fin (n+1)→ℝ,(∀i,HI (fun x=>y (x i)*ψ x*∫t,y t*ψ (update x i t)) (o i)) ∧
    ∀S:Finset (Fin (n+1)),(∀i∈S,∀j∈S,i≠j→∀x,ψ (x∘Equiv.swap i j)= -ψ x)→∑i∈S,o i ≤ ∫t,y t^2 := by
  let F (p:Space×(Fin (n+1)→Space)) := y p.1*ψ p.2
  have N : HI (fun p=>F p^2) (∫t,y t^2) := ((HI.self hy.integrable_sq).prod ⟨hp.integrable_sq,h1⟩).cg (fun p=>mul_pow _ _ _) (by simp)
  have L : MemLp F 2 := (memLp_two_iff_integrable_sq (hy.1.comp_fst.mul hp.1.comp_snd)).2 N.1
  have M (i) : MemLp (fun p=>F (exch i p)) 2 := L.comp_measurePreserving (mpE i)
  have I (i) : Integrable (fun p=>F (exch i p)*F p) := (M i).integrable_mul L
  refine ⟨fun i=>∫p,F (exch i p)*F p,fun i=>?_,fun S h=>?_⟩
  --> i : Fin (n + 1)  ⊢ HI … ((fun i => ∫ (p : Space × (Fin (n + 1) → Space)), F (exch i p) * F p) i)
  · refine HI.cg ⟨(I i).integral_prod_right,(integral_prod_symm _ (I i)).symm⟩ (fun x=>?_) rfl
    --> x : Fin (n + 1) → Space
    --> ⊢ y (x i) * ψ x * ∫ (t : Space), y t * ψ (update x i t) = ∫ (x_1 : Space), F (exch i (x_1, x)) * F (x_1, x)
    rw [←integral_const_mul];congr 1;ext t;simp only [F,exch];/-> t : Space  ⊢ y (x i) * ψ x * (y t * ψ (update x i t)) = y (x i) * ψ (update x i t) * (y t * ψ x) -/ ring
  --> S : Finset (Fin (n + 1))
  --> h : ∀ i ∈ S, ∀ j ∈ S, i ≠ j → ∀ (x : Fin (n + 1) → Space), ψ (x ∘ ⇑(Equiv.swap i j)) = -ψ x
  --> ⊢ ∑ i ∈ S, (fun i => ∫ (p : Space × (Fin (n + 1) → Space)), F (exch i p) * F p) i ≤ ∫ (t : Space), y t ^ 2
  let G p := F p-∑i∈S,F (exch i p)
  have A := (N.sub (HI.sum S fun i _=>HI.self (I i))).cg (g:=fun p=>G p*F p) (fun p=>by simp only [G,sub_mul,sum_mul,sq]) rfl
  --> A : HI (fun p => G p * F p) ((∫ (t : Space), y t ^ 2) - ∑ i ∈ S, ∫ (x : Space × (Fin (n + 1) → Space)), F (exch i x) * F x)
  have O (i) (hi:i∈S) (p) : G (exch i p)= -G p := by
    have a : exch i (exch i p)=p := by simp [exch]
    have b : ∀j∈S.erase i,F (exch j (exch i p))= -F (exch j p) := by
      intro j hj
      --> j : Fin (n + 1);  hj : j ∈ S.erase i
      obtain ⟨ne,hj⟩ := mem_erase.1 hj
      --> ne : j ≠ i;  hj : j ∈ S
      simp only [F,exch,update_of_ne ne]
      --> ⊢ y (p.2 j) * ψ (update (update p.2 i p.1) j (p.2 i)) = -(y (p.2 j) * ψ (update p.2 j p.1))
      rw [←mul_neg,←h i hi j hj ne.symm];congr 2;funext l
      --> l : Fin (n + 1)  ⊢ update (update p.2 i p.1) j (p.2 i) l = (update p.2 j p.1 ∘ ⇑(Equiv.swap i j)) l
      simp only [comp,update_apply,Equiv.swap_apply_def];/-> ⊢ (if l = j then p.2 i else if l = i then p.1 else p.2 l) = if (if l = i then j else if l = j then i else l) = j then p.1 else p.2 (if l = i then j else if l = j then i else l) -/ grind
    simp only [G];rw [←add_sum_erase _ _ hi,←add_sum_erase _ _ hi,a,sum_congr rfl b,sum_neg_distrib];/-> ⊢ F (exch i p) - (F p + -∑ x ∈ S.erase i, F (exch x p)) = -(F p - (F (exch i p) + ∑ x ∈ S.erase i, F (exch x p))) -/ ring
  have := (A.add (HI.sum S fun i _=>A.comp (mpE i))).nn fun p=>by
    --> p : Space × (Fin (n + 1) → Space)  ⊢ 0 ≤ G p * F p + ∑ i ∈ S, G (exch i p) * F (exch i p)
    rw [sum_congr rfl fun i hi=>by rw [O i hi p],←mul_sum]
    --> ⊢ 0 ≤ G p * F p + -G p * ∑ i ∈ S, F (exch i p)
    have := sq_nonneg (G p)
    --> this : 0 ≤ G p ^ 2
    simp only [G] at *;/-> A : HI (fun p => (F p - ∑ i ∈ S, F (exch i p)) * F p) …;  O : ∀ i ∈ S, ∀ (p : Space × (Fin (n + 1) → Space)), F (exch i p) - ∑ i_1 ∈ S, F (exch i_1 (exch i p)) = -(F p - ∑ i ∈ S, F (exch i p));  this : 0 ≤ (F p - ∑ i ∈ S, F (exch i p)) ^ 2  ⊢ 0 ≤ (F p - ∑ i ∈ S, F (exch i p)) * F p + -(F p - ∑ i ∈ S, F (exch i p)) * ∑ i ∈ S, F (exch i p) -/ linarith
  --> this : 0 ≤ ((∫ (t : Space), y t ^ 2) - ∑ i ∈ S, ∫ (x : Space × (Fin (n + 1) → Space)), F (exch i x) * F x) + ∑ i ∈ S, ((∫ (t : Space), y t ^ 2) - ∑ i ∈ S, ∫ (x : Space × (Fin (n + 1) → Space)), F (exch i x) * F x)
  rw [sum_const,nsmul_eq_mul] at this
  --> this : 0 ≤ … + ↑(#S) * …
  by_contra! c
  --> c : ∫ (t : Space), y t ^ 2 < ∑ x ∈ S, ∫ (p : Space × (Fin (n + 1) → Space)), F (exch x p) * F p
  --> ⊢ False
  nlinarith [S.card.cast_nonneg (α:=ℝ)]
lemma dom {E} [NormedAddCommGroup E] [MeasureSpace E] [BorelSpace E] {w g f:E→ℝ} (h:Integrable fun x=>w x*g x) (c:Continuous g) (p:∀x,0<g x) (a:Continuous f) (b:HasCompactSupport f) : Integrable fun x=>w x*f x^2 := by
  have C : Continuous fun x=>f x*(f x/g x) := a.mul (a.div c fun x=>(p x).ne')
  obtain ⟨M,m⟩ := C.bounded_above_of_compact_support b.mul_right
  refine (h.bdd_mul C.aestronglyMeasurable (.of_forall m)).congr (.of_forall fun x=>?_)
  have := p x
  dsimp only;field_simp
lemma int1 {f:(Fin (n+1)→Space)→ℝ} (a:Continuous f) (b:HasCompactSupport f) (i R) : Integrable fun x:Fin (n+1)→Space=>1/‖x i-R‖*f x^2 := by
  refine dom (g:=fun x=>∏i,gs 1 0 (x i)) ((pi1 (fun _=>gs_int one_pos 0) i (gs_nuc one_pos 0 R)).cg (fun x=>?_) rfl).1 (by unfold gs;fun_prop) (fun x=>prod_pos fun _ _=>gs_pos one_pos _ _) a b
  --> x : Fin (n + 1) → Space
  --> ⊢ 1 / ‖x i - R‖ * ∏ i, gs 1 0 (x i) = gs 1 0 (x i) * (1 / ‖x i - R‖) * ∏ l, if l = i then 1 else gs 1 0 (x l)
  rw [prod_ex _ i];/-> ⊢ 1 / ‖x i - R‖ * (gs 1 0 (x i) * …) = gs 1 0 (x i) * (1 / ‖x i - R‖) * ∏ l, if l = i then 1 else gs 1 0 (x l) -/ ring
lemma int2 {f:(Fin (n+2)→Space)→ℝ} (a:Continuous f) (b:HasCompactSupport f) (i j) : Integrable fun x:Fin (n+2)→Space=>1/‖x i-x j‖*f x^2 := by
  by_cases h:j=i
  --> h : j = i
  · simp [h]
  --> h : ¬j = i
  exact dom (pi2 (fun _=>gs_int one_pos 0) h (gs_two one_pos one_pos 0 0)).1 (by unfold gs;fun_prop) (fun x=>prod_pos fun _ _=>gs_pos one_pos _ _) a b
def pd (k:Fin 3) (f:Space→ℝ) (x:Space) : ℝ := fderiv ℝ f x (EuclideanSpace.single k 1)
lemma pd_upd {f:(Fin n→Space)→ℝ} (h:Differentiable ℝ f) (i k x t) : pd k (fun t=>f (update x i t)) t=fderiv ℝ f (update x i t) (Pi.single i (EuclideanSpace.single k 1)) := by
  unfold pd
  --> ⊢ (fderiv ℝ (fun t => f (update x i t)) t) (EuclideanSpace.single k 1) = …
  erw [((h _).hasFDerivAt.comp t (hasFDerivAt_update x (i:=i) t)).fderiv]
  --> ⊢ (fderiv ℝ f (update x i t) ∘SL ContinuousLinearMap.pi (Pi.single i (ContinuousLinearMap.id ℝ Space))) (EuclideanSpace.single k 1) = …
  simp only [ContinuousLinearMap.comp_apply];congr 1;funext j
  --> j : Fin n
  --> ⊢ (ContinuousLinearMap.pi …) (EuclideanSpace.single k 1) j = Pi.single i (EuclideanSpace.single k 1) j
  by_cases e:j=i <;> simp [e]
section
variable (sp:Fin (n+2)→ℕ) (φ:Fin (n+2)→Space→ℝ)
def GG : Finset (Equiv.Perm (Fin (n+2))) := univ.filter fun σ=>∀i,sp (σ i)=sp i
lemma mGG (σ) : σ∈GG sp↔∀i,sp (σ i)=sp i := by simp [GG]
def sg (σ:Equiv.Perm (Fin n)) : ℝ := (σ.sign:ℤ)
lemma sg2 (σ:Equiv.Perm (Fin n)) : sg σ*sg σ=1 := by
  rcases Int.units_eq_one_or σ.sign with h|h <;> simp [sg,h]
def SL (x:Fin (n+2)→Space) : ℝ := ∑σ∈GG sp,sg σ*∏l,φ (σ l) (x l)
def SM (χ:Fin (n+2)→Space→ℝ) (i:Fin (n+2)) (x:Fin (n+2)→Space) : ℝ := ∑σ∈GG sp,(sg σ*∏l,if l=i then 1 else φ (σ l) (x l))*χ (σ i) (x i)
lemma SL_eq (i x) : SL sp φ x=SM sp φ φ i x := by
  unfold SL SM;sc;rw [prod_ex _ i];/-> x✝¹ : Equiv.Perm (Fin (n + 2));  x✝ : x✝¹ ∈ GG sp  ⊢ sg x✝¹ * (φ (x✝¹ i) (x i) * ∏ l, if l = i then 1 else φ (x✝¹ l) (x l)) = (sg x✝¹ * ∏ l, if l = i then 1 else φ (x✝¹ l) (x l)) * φ (x✝¹ i) (x i) -/ ring
lemma swG {σ i j} (h:σ∈GG sp) : σ*Equiv.swap i j∈GG sp↔sp i=sp j := by
  rw [mGG] at *;simp only [Equiv.Perm.mul_apply,h]
  --> h : ∀ (i : Fin (n + 2)), sp (σ i) = sp i
  --> ⊢ (∀ (i_1 : Fin (n + 2)), sp ((Equiv.swap i j) i_1) = sp i_1) ↔ sp i = sp j
  exact ⟨fun h=>by simpa using h j,fun h l=>by rw [Equiv.swap_apply_def];/-> h : sp i = sp j;  l : Fin (n + 2)  ⊢ sp (if l = i then j else if l = j then i else l) = sp l -/ grind⟩
lemma sgw (σ) {i j:Fin n} (h:i≠j) : sg (σ*Equiv.swap i j)= -sg σ := by simp [sg,h]
lemma SL_anti {i j} (h:i≠j) (e:sp i=sp j) (x) : SL sp φ (x∘Equiv.swap i j)= -SL sp φ x := by
  unfold SL;rw [←sum_neg_distrib]
  --> ⊢ ∑ σ ∈ GG sp, sg σ * ∏ l, φ (σ l) ((x ∘ ⇑(Equiv.swap i j)) l) = ∑ x_1 ∈ GG sp, -(sg x_1 * ∏ l, φ (x_1 l) (x l))
  refine sum_nbij' (·*Equiv.swap i j) (·*Equiv.swap i j) (fun σ k=>(swG sp k).2 e) (fun σ k=>(swG sp k).2 e) (by simp) (by simp) fun σ _=>?_
  --> σ : Equiv.Perm (Fin (n + 2));  x✝ : σ ∈ GG sp
  --> ⊢ … = -(sg (σ * Equiv.swap i j) * ∏ l, φ ((σ * Equiv.swap i j) l) (x l))
  rw [sgw σ h,←Equiv.prod_comp (Equiv.swap i j)];/-> ⊢ sg σ * ∏ i_1, φ (σ ((Equiv.swap i j) i_1)) ((x ∘ ⇑(Equiv.swap i j)) ((Equiv.swap i j) i_1)) = -(-sg σ * …) -/ simp
lemma SL_cd (h:∀i,ContDiff ℝ (⊤:ℕ∞) (φ i)) : ContDiff ℝ (⊤:ℕ∞) (SL sp φ) := by unfold SL;/-> ⊢ ContDiff ℝ ↑⊤ fun x => ∑ σ ∈ GG sp, sg σ * ∏ l, φ (σ l) (x l) -/ fun_prop
lemma pd_sum {ι} (S:Finset ι) (c:ι→ℝ) (f:ι→Space→ℝ) (h:∀i,Differentiable ℝ (f i)) (k x) : pd k (fun x=>∑i∈S,c i*f i x) x=∑i∈S,c i*pd k (f i) x := by
  unfold pd;rw [(HasFDerivAt.fun_sum fun i _=>(h i x).hasFDerivAt.const_mul (c i)).fderiv];/-> ⊢ (∑ i ∈ S, c i • fderiv ℝ (f i) x) (EuclideanSpace.single k 1) = ∑ i ∈ S, c i * (fderiv ℝ (f i) x) (EuclideanSpace.single k 1) -/ simp
lemma SL_d (h:∀i,ContDiff ℝ (⊤:ℕ∞) (φ i)) (i k x) : fderiv ℝ (SL sp φ) x (Pi.single i (EuclideanSpace.single k 1))=SM sp φ (fun a=>pd k (φ a)) i x := by
  have := pd_upd ((SL_cd sp φ h).differentiable (by simp)) i k x (x i)
  --> this : pd k (fun t => SL sp φ (update x i t)) (x i) = (fderiv ℝ (SL sp φ) (update x i (x i))) (Pi.single i (EuclideanSpace.single k 1))
  rw [update_eq_self] at this
  --> this : … = (fderiv ℝ (SL sp φ) x) …
  rw [←this,SM,←pd_sum _ _ _ fun σ=>(h _).differentiable (by simp)]
  --> ⊢ pd k (fun t => SL sp φ (update x i t)) (x i) = pd k (fun x_1 => ∑ i_1 ∈ GG sp, (sg i_1 * ∏ l, if l = i then 1 else φ (i_1 l) (x l)) * φ (i_1 i) x_1) (x i)
  congr 1;ext t;rw [SL_eq sp φ i,SM];sc;rw [update_self];congr 2
  --> t : Space;  x✝¹ : Equiv.Perm (Fin (n + 2));  x✝ : x✝¹ ∈ GG sp
  --> ⊢ (∏ l, if l = i then 1 else φ (x✝¹ l) (update x i t l)) = ∏ l, if l = i then 1 else φ (x✝¹ l) (x l)
  refine prod_congr rfl fun l _=>?_
  --> x✝¹ : x✝² ∈ GG sp;  l : Fin (n + 2);  x✝ : l ∈ univ
  --> ⊢ (if l = i then 1 else φ (x✝² l) (update x i t l)) = if l = i then 1 else φ (x✝² l) (x l)
  split_ifs with e <;> simp [e]
variable {sp φ} (O:∀a b,sp a=sp b→HI (fun x=>φ a x*φ b x) (if a=b then 1 else 0))
include O
lemma OG {σ τ} (a:σ∈GG sp) (b:τ∈GG sp) (l) : HI (fun x=>φ (σ l) x*φ (τ l) x) (if σ l=τ l then 1 else 0) := O _ _ (by rw [(mGG _ _).1 a,(mGG _ _).1 b])
lemma SL1 {χ ξ:Fin (n+2)→Space→ℝ} {v:Fin (n+2)→Fin (n+2)→ℝ} (h:∀a b,HI (fun x=>χ a x*ξ b x) (v a b)) :
    HI (fun x=>∑i,SM sp φ χ i x*SM sp φ ξ i x) ((GG sp).card*∑a,v a a) := by
  have H (i) : HI (fun x=>SM sp φ χ i x*SM sp φ ξ i x) (∑σ∈GG sp,v (σ i) (σ i)) := by
    refine (HI.sum (GG sp) fun σ a=>HI.sum (GG sp) fun τ b=>(pi1 (OG O a b) i (h (σ i) (τ i))).mul (sg σ*sg τ)).cg (fun x=>?_) (sum_congr rfl fun σ a=>?_)
    --> x : Fin (n + 1 + 1) → Space
    --> ⊢ SM sp φ χ i x * SM sp φ ξ i x = ∑ i_1 ∈ GG sp, ∑ i_2 ∈ GG sp, sg i_1 * sg i_2 * (χ (i_1 i) (x i) * ξ (i_2 i) (x i) * ∏ l, if l = i then 1 else φ (i_1 l) (x l) * φ (i_2 l) (x l))
    · rw [SM,SM,sum_mul_sum];sc;sc
      --> x✝³ : Equiv.Perm (Fin (n + 2));  x✝² : x✝³ ∈ GG sp;  x✝¹ : Equiv.Perm (Fin (n + 2));  x✝ : x✝¹ ∈ GG sp
      --> ⊢ (sg x✝³ * ∏ l, if l = i then 1 else φ (x✝³ l) (x l)) * χ (x✝³ i) (x i) * ((sg x✝¹ * ∏ l, if l = i then 1 else φ (x✝¹ l) (x l)) * ξ (x✝¹ i) (x i)) = sg x✝³ * sg x✝¹ * (χ (x✝³ i) (x i) * ξ (x✝¹ i) (x i) * ∏ l, if l = i then 1 else φ (x✝³ l) (x l) * φ (x✝¹ l) (x l))
      have (l) (a b:ℝ) : (if l=i then 1 else a*b)=(if l=i then 1 else a)*(if l=i then 1 else b) := by split_ifs <;> simp
      simp only [this,prod_mul_distrib];/-> ⊢ … = sg x✝³ * sg x✝¹ * (χ (x✝³ i) (x i) * ξ (x✝¹ i) (x i) * ((∏ x_1, if x_1 = i then 1 else φ (x✝³ x_1) (x x_1)) * ∏ x_1, if x_1 = i then 1 else φ (x✝¹ x_1) (x x_1))) -/ ring
    --> σ : Equiv.Perm (Fin (n + 2));  a : σ ∈ GG sp
    --> ⊢ v (σ i) (σ i) = ∑ i_1 ∈ GG sp, sg σ * sg i_1 * (v (σ i) (i_1 i) * ∏ l, if l = i then 1 else if σ l = i_1 l then 1 else 0)
    rw [sum_eq_single_of_mem σ a]
    --> ⊢ v (σ i) (σ i) = sg σ * sg σ * (v (σ i) (σ i) * ∏ l, if l = i then 1 else if σ l = σ l then 1 else 0)
    · simp [sg2]
    --> ⊢ ∀ b ∈ GG sp, b ≠ σ → sg σ * sg b * (v (σ i) (b i) * ∏ l, if l = i then 1 else if σ l = b l then 1 else 0) = 0
    intro τ _ ne
    --> τ : Equiv.Perm (Fin (n + 2));  a✝ : τ ∈ GG sp;  ne : τ ≠ σ
    --> ⊢ sg σ * sg τ * (v (σ i) (τ i) * ∏ l, if l = i then 1 else if σ l = τ l then 1 else 0) = 0
    obtain ⟨l,p,q⟩ : ∃l,l≠i∧σ l≠τ l := by
      by_contra! c
      --> c : ∀ (l : Fin (n + 2)), l ≠ i → σ l = τ l  ⊢ False
      refine ne (Equiv.ext fun l=>?_)
      --> l : Fin (n + 2)  ⊢ τ l = σ l
      obtain ⟨m,e⟩ := σ.surjective (τ l)
      --> m : Fin (n + 2);  e : σ m = τ l
      have := τ.injective.eq_iff (a:=m) (b:=l)
      --> this : τ m = τ l ↔ m = l
      have := c m;have := c l;/-> this✝ : m ≠ i → σ m = τ m;  this : l ≠ i → σ l = τ l -/ grind
    rw [prod_eq_zero (mem_univ l) (by simp [p,q])];/-> ⊢ sg σ * sg τ * (v (σ i) (τ i) * 0) = 0 -/ simp
  refine (HI.sum univ fun i _=>H i).cg (fun _=>rfl) ?_
  --> ⊢ ↑(#(GG sp)) * ∑ a, v a a = ∑ i, ∑ σ ∈ GG sp, v (σ i) (σ i)
  rw [sum_comm];/-> ⊢ ↑(#(GG sp)) * ∑ a, v a a = ∑ y ∈ GG sp, ∑ x, v (y x) (y x) -/ simp [Equiv.sum_comp _ fun a=>v a a]
lemma SLV {w:Space→ℝ} {v:Fin (n+2)→Fin (n+2)→ℝ} (h:∀a b,HI (fun x=>φ a x*(φ b x*w x)) (v a b)) :
    HI (fun x=>(∑i,w (x i))*SL sp φ x^2) ((GG sp).card*∑a,v a a) := by
  refine (SL1 O h).cg (fun x=>?_) rfl
  --> x : Fin (n + 2) → Space
  --> ⊢ (∑ i, w (x i)) * SL sp φ x ^ 2 = ∑ i, SM sp φ φ i x * SM sp φ (fun b x => φ b x * w x) i x
  rw [sum_mul];refine sum_congr rfl fun i _=>?_
  --> i : Fin (n + 2);  x✝ : i ∈ univ
  --> ⊢ w (x i) * SL sp φ x ^ 2 = SM sp φ φ i x * SM sp φ (fun b x => φ b x * w x) i x
  rw [SL_eq sp φ i];simp only [SM,←mul_assoc,←sum_mul];/-> ⊢ w (x i) * (∑ σ ∈ GG sp, (sg σ * ∏ l, if l = i then 1 else φ (σ l) (x l)) * φ (σ i) (x i)) ^ 2 = ((∑ σ ∈ GG sp, (sg σ * ∏ l, if l = i then 1 else φ (σ l) (x l)) * φ (σ i) (x i)) * ∑ i_1 ∈ GG sp, (sg i_1 * ∏ l, if l = i then 1 else φ (i_1 l) (x l)) * φ (i_1 i) (x i)) * w (x i) -/ ring
lemma SL2 {v:Fin (n+2)→Fin (n+2)→Fin (n+2)→Fin (n+2)→ℝ} (h:∀a b c d,HI (fun x:Space×Space=>φ a x.1*φ b x.1*(φ c x.2*φ d x.2*(1/‖x.2-x.1‖))) (v a b c d)) :
    HI (fun x=>∑i,∑j,1/‖x i-x j‖*SL sp φ x^2) ((GG sp).card*∑a,∑b,(v a a b b-if sp a=sp b then v a b b a else 0)) := by
  let W a b := v a a b b-if sp a=sp b then v a b b a else 0
  have H (i j) : HI (fun x=>1/‖x i-x j‖*SL sp φ x^2) (∑σ∈GG sp,W (σ i) (σ j)) := by
    by_cases ne:j=i
    --> ne : j = i
    · simp [ne,W,HI]
    --> ne : ¬j = i
    refine (HI.sum (GG sp) fun σ a=>HI.sum (GG sp) fun τ b=>(pi2 (OG O a b) ne (h (σ i) (τ i) (σ j) (τ j))).mul (sg σ*sg τ)).cg (fun x=>?_) (sum_congr rfl fun σ a=>?_)
    --> x : Fin (n + 2) → Space
    --> ⊢ 1 / ‖x i - x j‖ * SL sp φ x ^ 2 = ∑ i_1 ∈ GG sp, ∑ i_2 ∈ GG sp, sg i_1 * sg i_2 * (1 / ‖x i - x j‖ * ∏ l, φ (i_1 l) (x l) * φ (i_2 l) (x l))
    · rw [SL,sq,sum_mul_sum];simp only [mul_sum,prod_mul_distrib];sc;sc;/-> x✝³ : Equiv.Perm (Fin (n + 2));  x✝² : x✝³ ∈ GG sp;  x✝¹ : Equiv.Perm (Fin (n + 2));  x✝ : x✝¹ ∈ GG sp  ⊢ 1 / ‖x i - x j‖ * ((sg x✝³ * ∏ l, φ (x✝³ l) (x l)) * (sg x✝¹ * ∏ l, φ (x✝¹ l) (x l))) = sg x✝³ * sg x✝¹ * (1 / ‖x i - x j‖ * ((∏ x_1, φ (x✝³ x_1) (x x_1)) * ∏ x_1, φ (x✝¹ x_1) (x x_1))) -/ ring
    --> σ : Equiv.Perm (Fin (n + 2));  a : σ ∈ GG sp
    --> ⊢ W (σ i) (σ j) = ∑ i_1 ∈ GG sp, sg σ * sg i_1 * (v (σ i) (i_1 i) (σ j) (i_1 j) * ∏ l, if l = i ∨ l = j then 1 else if σ l = i_1 l then 1 else 0)
    trans ∑τ∈GG sp,((if τ=σ then v (σ i) (σ i) (σ j) (σ j) else 0)-if τ=σ*Equiv.swap i j then v (σ i) (σ j) (σ j) (σ i) else 0)
    --> ⊢ W (σ i) (σ j) = ∑ τ ∈ GG sp, ((if τ = σ then v (σ i) (σ i) (σ j) (σ j) else 0) - if τ = σ * Equiv.swap i j then v (σ i) (σ j) (σ j) (σ i) else 0)
    · simp [W,a,swG sp a,(mGG _ _).1 a]
    --> ⊢ ∑ τ ∈ GG sp, ((if τ = σ then v (σ i) (σ i) (σ j) (σ j) else 0) - if τ = σ * Equiv.swap i j then v (σ i) (σ j) (σ j) (σ i) else 0) = …
    refine sum_congr rfl fun τ _=>?_
    --> τ : Equiv.Perm (Fin (n + 2));  x✝ : τ ∈ GG sp
    --> ⊢ … = sg σ * sg τ * (v (σ i) (τ i) (σ j) (τ j) * ∏ l, if l = i ∨ l = j then 1 else if σ l = τ l then 1 else 0)
    by_cases p:τ=σ
    --> p : τ = σ
    · simp [p,sg2,Ne.symm ne]
    --> p : ¬τ = σ
    by_cases q:τ=σ*Equiv.swap i j
    --> q : τ = σ * Equiv.swap i j
    · rw [if_neg p,if_pos q,prod_eq_one,q,sgw σ (Ne.symm ne)]
      --> ⊢ 0 - v (σ i) (σ j) (σ j) (σ i) = sg σ * -sg σ * (v (σ i) ((σ * Equiv.swap i j) i) (σ j) ((σ * Equiv.swap i j) j) * 1)
      · simp [sg2]
      --> ⊢ ∀ x ∈ univ, (if x = i ∨ x = j then 1 else if σ x = τ x then 1 else 0) = 1
      intro l _;subst q
      --> l : Fin (n + 2);  a✝ : l ∈ univ;  x✝ : σ * Equiv.swap i j ∈ GG sp;  p : ¬σ * Equiv.swap i j = σ
      --> ⊢ (if l = i ∨ l = j then 1 else if σ l = (σ * Equiv.swap i j) l then 1 else 0) = 1
      by_cases e:l=i∨l=j
      --> e : l = i ∨ l = j
      · simp [e]
      --> e : ¬(l = i ∨ l = j)
      push Not at e;/-> e : l ≠ i ∧ l ≠ j -/ simp [Equiv.swap_apply_of_ne_of_ne e.1 e.2]
    --> q : ¬τ = σ * Equiv.swap i j
    obtain ⟨l,r,s,t⟩ : ∃l,l≠i∧l≠j∧σ l≠τ l := by
      clear h O
      by_contra! c
      --> c : ∀ (l : Fin (n + 2)), l ≠ i → l ≠ j → σ l = τ l  ⊢ False
      have k (l) (e:l=i∨l=j) : τ l=σ i∨τ l=σ j := by
        obtain ⟨m,e⟩ := σ.surjective (τ l)
        --> m : Fin (n + 2);  e : σ m = τ l
        have := τ.injective.eq_iff (a:=m) (b:=l)
        --> this : τ m = τ l ↔ m = l
        have := c m;/-> this : m ≠ i → m ≠ j → σ m = τ m -/ grind
      have := τ.injective.ne ne
      --> this : τ j ≠ τ i
      have := k j (.inr rfl)
      --> this : τ j = σ i ∨ τ j = σ j
      rcases k i (.inl rfl) with e|e
      --> e : τ i = σ i
      · exact p (Equiv.ext fun l=>by have := c l;/-> l : Fin (n + 2);  this : l ≠ i → l ≠ j → σ l = τ l  ⊢ τ l = σ l -/ grind)
      --> e : τ i = σ j
      · exact q (Equiv.ext fun l=>by have := c l;rw [Equiv.Perm.mul_apply,Equiv.swap_apply_def];/-> l : Fin (n + 2);  this : l ≠ i → l ≠ j → σ l = τ l  ⊢ τ l = σ (if l = i then j else if l = j then i else l) -/ grind)
    rw [prod_eq_zero (mem_univ l) (by simp [r,s,t])];/-> ⊢ … = sg σ * sg τ * (v (σ i) (τ i) (σ j) (τ j) * 0) -/ simp [p,q]
  refine (HI.sum univ fun i _=>HI.sum univ fun j _=>H i j).cg (fun _=>rfl) ?_
  --> ⊢ ↑(#(GG sp)) * … = ∑ i, ∑ i_1, ∑ σ ∈ GG sp, W (σ i) (σ i_1)
  simp only [sum_comm (s:=univ) (t:=GG sp),Equiv.sum_comp _ (W _),Equiv.sum_comp _ fun a=>∑b,W a b,sum_const,nsmul_eq_mul]
  --> ⊢ ↑(#(GG sp)) * ∑ a, ∑ b, (v a a b b - if sp a = sp b then v a b b a else 0) = ↑(#(GG sp)) * ∑ i, ∑ b, W i b
  rfl
end
lemma kin_int {f:(Fin n→Space)→ℝ} (a:ContDiff ℝ (⊤:ℕ∞) f) (b:HasCompactSupport f) (v) : Integrable fun x=>fderiv ℝ f x v^2 :=
  (((a.continuous_fderiv (by simp)).clm_apply continuous_const).memLp_of_hasCompactSupport (b.fderiv_apply ℝ v)).integrable_sq
open Filter Topology in
lemma cutoff (up) (V f:(Fin n→Space)→ℝ) (a:ContDiff ℝ (⊤:ℕ∞) f) (p:Pauli up f) (i0:Integrable fun x=>f x^2) (i1:Integrable (kinetic (fun _=>1) f)) (i2:Integrable fun x=>V x*f x^2)
    (H:∀g,ContDiff ℝ (⊤:ℕ∞) g→HasCompactSupport g→Pauli up g→0 ≤ ∫x,kinetic (fun _=>1) g x+V x*g x^2) : 0 ≤ ∫x,kinetic (fun _=>1) f x+V x*f x^2 := by
  obtain ⟨B,c,s,z,u,w⟩ : ∃B:(Fin n→Space)→ℝ,ContDiff ℝ (⊤:ℕ∞) B∧HasCompactSupport B∧B 0=1∧(∀x,B x^2 ≤ 1)∧∀x i j,B (x∘Equiv.swap i j)=B x := by
    let b : ContDiffBump (0:Space) := ⟨1,2,one_pos,one_lt_two⟩
    refine ⟨fun x=>∏i,b (x i),contDiff_prod fun i _=>b.contDiff.comp (by fun_prop),?_,?_,fun x=>?_,fun x i j=>Equiv.prod_comp _ fun i=>b (x i)⟩
    --> ⊢ HasCompactSupport fun x => ∏ i, ↑b (x i)
    · refine .intro (isCompact_univ_pi fun _=>b.hasCompactSupport) fun x h=>?_
      --> x : Fin n → Space;  h : x ∉ Set.univ.pi fun x => tsupport ↑b  ⊢ ∏ i, ↑b (x i) = 0
      simp only [Set.mem_univ_pi,not_forall] at h
      --> h : ∃ x_1, x x_1 ∉ tsupport ↑b
      obtain ⟨i,h⟩ := h
      --> i : Fin n;  h : x i ∉ tsupport ↑b
      exact prod_eq_zero (mem_univ i) (image_eq_zero_of_notMem_tsupport h)
    --> ⊢ (fun x => ∏ i, ↑b (x i)) 0 = 1
    · exact prod_eq_one fun _ _=>b.one_of_mem_closedBall (by simp [b])
    --> x : Fin n → Space  ⊢ (fun x => ∏ i, ↑b (x i)) x ^ 2 ≤ 1
    · exact pow_le_one₀ (prod_nonneg fun _ _=>b.nonneg) (prod_le_one (fun _ _=>b.nonneg) fun _ _=>b.le_one)
  have cB := c.continuous_fderiv (by simp)
  --> cB : Continuous (fderiv ℝ B)
  have cf := a.continuous_fderiv (by simp)
  --> cf : Continuous (fderiv ℝ f)
  have := c.continuous
  --> this : Continuous B
  have := a.continuous
  --> this : Continuous f
  choose M m using fun v=>(cB.clm_apply (continuous_const (y:=v))).bounded_above_of_compact_support (s.fderiv_apply ℝ v)
  --> M : (Fin n → Space) → ℝ;  m : ∀ (v x : Fin n → Space), ‖(fderiv ℝ B x) v‖ ≤ M v
  let v (i:Fin n) (k:Fin 3) : Fin n→Space := Pi.single i (EuclideanSpace.single k 1)
  let F (e:ℝ) x := (∑i,∑k,(B (e•x)*fderiv ℝ f x (v i k)+f x*(e*fderiv ℝ B (e•x) (v i k)))^2/2)+B (e•x)^2*(V x*f x^2)
  have C : ContinuousAt (fun e=>∫x,F e x) 0 := by
    refine continuousAt_of_dominated (bound:=fun x=>(2*kinetic (fun _=>1) f x+(∑i,∑k,M (v i k)^2)*f x^2)+‖V x*f x^2‖) (.of_forall fun e=>?_) ?_ (((i1.const_mul _).add (i0.const_mul _)).add i2.norm) (.of_forall fun x=>Continuous.continuousAt (by unfold F;/-> x : Fin n → Space  ⊢ Continuous fun x_1 => ∑ i, ∑ k, (B (x_1 • x) * (fderiv ℝ f x) (v i k) + f x * (x_1 * (fderiv ℝ B (x_1 • x)) (v i k))) ^ 2 / 2 + B (x_1 • x) ^ 2 * (V x * f x ^ 2) -/ fun_prop))
    --> e : ℝ  ⊢ AEStronglyMeasurable (F e) volume
    · exact (Continuous.aestronglyMeasurable (by fun_prop)).add ((Continuous.aestronglyMeasurable (by fun_prop)).mul i2.1)
    --> ⊢ ∀ᶠ (x : ℝ) in 𝓝 0, ∀ᵐ (a : Fin n → Space), ‖F x a‖ ≤ 2 * kinetic (fun x => 1) f a + (∑ i, ∑ k, M (v i k) ^ 2) * f a ^ 2 + ‖V a * f a ^ 2‖
    filter_upwards [Icc_mem_nhds (show (-1:ℝ)<0 by simp) one_pos] with e he
    --> e : ℝ;  he : e ∈ Set.Icc (-1) 1  ⊢ ∀ᵐ (a : Fin n → Space), ‖F e a‖ ≤ …
    refine .of_forall fun x=>(norm_add_le _ _).trans (add_le_add ?_ ?_)
    --> x : Fin n → Space
    --> ⊢ ‖∑ i, ∑ k, (B (e • x) * (fderiv ℝ f x) (v i k) + f x * (e * (fderiv ℝ B (e • x)) (v i k))) ^ 2 / 2‖ ≤ 2 * kinetic (fun x => 1) f x + (∑ i, ∑ k, M (v i k) ^ 2) * f x ^ 2
    · rw [norm_of_nonneg (by positivity)]
      --> ⊢ ∑ i, ∑ k, (B (e • x) * (fderiv ℝ f x) (v i k) + f x * (e * (fderiv ℝ B (e • x)) (v i k))) ^ 2 / 2 ≤ 2 * kinetic (fun x => 1) f x + (∑ i, ∑ k, M (v i k) ^ 2) * f x ^ 2
      simp only [kinetic,mul_sum,sum_mul,←sum_add_distrib]
      --> ⊢ … ≤ ∑ x_1, ∑ x_2, (2 * ((fderiv ℝ f x) (Pi.single x_1 (EuclideanSpace.single x_2 1)) ^ 2 / (2 * 1)) + M (v x_1 x_2) ^ 2 * f x ^ 2)
      refine sum_le_sum fun i _=>sum_le_sum fun k _=>?_
      --> i : Fin n;  x✝¹ : i ∈ univ;  k : Fin 3;  x✝ : k ∈ univ
      --> ⊢ … ≤ 2 * ((fderiv ℝ f x) (Pi.single i (EuclideanSpace.single k 1)) ^ 2 / (2 * 1)) + M (v i k) ^ 2 * f x ^ 2
      have h1 := pow_le_pow_left₀ (norm_nonneg _) (m (v i k) (e•x)) 2
      --> h1 : ‖(fderiv ℝ B (e • x)) (v i k)‖ ^ 2 ≤ M (v i k) ^ 2
      rw [norm_eq_abs,sq_abs] at h1
      --> h1 : (fderiv ℝ B (e • x)) (v i k) ^ 2 ≤ M (v i k) ^ 2
      have h2 := mul_le_mul_of_nonneg_right (mul_le_mul (show e^2 ≤ 1 by nlinarith [he.1,he.2]) h1 (sq_nonneg _) zero_le_one) (sq_nonneg (f x))
      --> h2 : e ^ 2 * (fderiv ℝ B (e • x)) (v i k) ^ 2 * f x ^ 2 ≤ 1 * M (v i k) ^ 2 * f x ^ 2
      have h3 := mul_le_mul_of_nonneg_right (u (e•x)) (sq_nonneg (fderiv ℝ f x (v i k)))
      --> h3 : B (e • x) ^ 2 * (fderiv ℝ f x) (v i k) ^ 2 ≤ 1 * (fderiv ℝ f x) (v i k) ^ 2
      have h4 := sq_nonneg (B (e•x)*fderiv ℝ f x (v i k)-f x*(e*fderiv ℝ B (e•x) (v i k)))
      --> h4 : 0 ≤ (B (e • x) * (fderiv ℝ f x) (v i k) - f x * (e * (fderiv ℝ B (e • x)) (v i k))) ^ 2
      simp only [v] at h2 h3 h4 ⊢;linarith
    --> x : Fin n → Space  ⊢ ‖B (e • x) ^ 2 * (V x * f x ^ 2)‖ ≤ ‖V x * f x ^ 2‖
    · rw [norm_mul,norm_of_nonneg (sq_nonneg _)];/-> ⊢ B (e • x) ^ 2 * ‖V x * f x ^ 2‖ ≤ ‖V x * f x ^ 2‖ -/ exact mul_le_of_le_one_left (norm_nonneg _) (u _)
  have : 0 ≤ ∫x,F 0 x := by
    refine ge_of_tendsto (C.tendsto.mono_left (nhdsWithin_le_nhds (s:={0}ᶜ))) (eventually_nhdsWithin_of_forall fun e he=>?_)
    --> e : ℝ;  he : e ∈ {0}ᶜ  ⊢ 0 ≤ ∫ (x : Fin n → Space), F e x
    refine (H (fun x=>B (e•x)*f x) (by fun_prop) (s.comp_smul he).mul_right fun i j h k x=>?_).trans_eq ?_
    --> i j : Fin n;  h : i ≠ j;  k : ↑i < up ↔ ↑j < up;  x : Fin n → Space
    --> ⊢ (fun x => B (e • x) * f x) (x ∘ ⇑(Equiv.swap i j)) = -(fun x => B (e • x) * f x) x
    · dsimp only;rw [p i j h k,←w (e•x) i j,mul_neg];/-> ⊢ -(B (e • x ∘ ⇑(Equiv.swap i j)) * f x) = -(B ((e • x) ∘ ⇑(Equiv.swap i j)) * f x) -/ rfl
    --> ⊢ ∫ (x : Fin n → Space), kinetic (fun x => 1) (fun x => B (e • x) * f x) x + V x * (B (e • x) * f x) ^ 2 = ∫ (x : Fin n → Space), F e x
    congr 1;ext x
    --> x : Fin n → Space
    --> ⊢ kinetic (fun x => 1) (fun x => B (e • x) * f x) x + V x * (B (e • x) * f x) ^ 2 = F e x
    have D : HasFDerivAt (fun x=>B (e•x)*f x) _ x := ((c.differentiable (by simp) _).hasFDerivAt.comp x ((hasFDerivAt_id (𝕜:=ℝ) x).const_smul e)).mul (a.differentiable (by simp) x).hasFDerivAt
    --> D : HasFDerivAt (fun x => B (e • x) * f x) ((B ∘ (e • id)) x • fderiv ℝ f x + f x • fderiv ℝ B ((e • id) x) ∘SL (e • ContinuousLinearMap.id ℝ (Fin n → Space))) x
    simp [kinetic,D.fderiv,F,v];/-> ⊢ V x * (B (e • x) * f x) ^ 2 = B (e • x) ^ 2 * (V x * f x ^ 2) -/ ring
  simpa [F,z,kinetic,v] using this
end
noncomputable section
open MeasureTheory Real Finset Numerics
def g1 (s p x:ℝ) := exp (-s⁻¹*(x-p)^2)/√(π*s)
lemma g1i {s:ℝ} (h:0<s) (p) : HI (g1 s p) 1 := by
  refine .of ?_ one_pos
  --> ⊢ ∫ (x : ℝ), g1 s p x = 1
  unfold g1;/-> ⊢ ∫ (x : ℝ), rexp (-s⁻¹ * (x - p) ^ 2) / √(π * s) = 1 -/ rw [integral_div,integral_sub_right_eq_self (fun x=>exp (-s⁻¹*x^2)),integral_gaussian,div_inv_eq_mul,div_self (by positivity)]
lemma g1m {s:ℝ} (h:0<s) (p a b:ℝ) : HI (fun x=>(a-x)*(b-x)*g1 s p x) ((a-p)*(b-p)+s/2) := by
  have I (n:ℕ) : Integrable fun x=>x^n*exp (-s⁻¹*x^2) := by simpa using integrable_rpow_mul_exp_neg_mul_sq (inv_pos.2 h) (s:=n) (by linarith [n.cast_nonneg (α:=ℝ)])
  have Z (n:ℕ) : HI (fun x:ℝ=>n*(x^(n-1)*exp (-s⁻¹*x^2))-2/s*(x^(n+1)*exp (-s⁻¹*x^2))) 0 := by
    have i := ((I (n-1)).const_mul n).sub ((I (n+1)).const_mul (2/s))
    --> i : Integrable ((fun x => ↑n * (x ^ (n - 1) * rexp (-s⁻¹ * x ^ 2))) - fun x => 2 / s * (x ^ (n + 1) * rexp (-s⁻¹ * x ^ 2))) volume
    exact ⟨i,integral_eq_zero_of_hasDerivAt_of_integrable (fun x=>((hasDerivAt_pow n x).mul ((hasDerivAt_pow 2 x).const_mul (-s⁻¹)).exp).congr_deriv (by norm_num;ring)) i (I n)⟩
  refine ((((((Z 0).mul (s/2*(a+b-2*p))).sub ((Z 1).mul (s/2))).comp (measurePreserving_sub_right volume p)).mul (√(π*s))⁻¹).add ((g1i h p).mul ((a-p)*(b-p)+s/2))).cg (fun x=>?_) (by ring)
  --> x : ℝ
  --> ⊢ (a - x) * (b - x) * g1 s p x = (√(π * s))⁻¹ * (s / 2 * (a + b - 2 * p) * (↑0 * ((x - p) ^ (0 - 1) * rexp (-s⁻¹ * (x - p) ^ 2)) - 2 / s * ((x - p) ^ (0 + 1) * rexp (-s⁻¹ * (x - p) ^ 2))) - s / 2 * (↑1 * ((x - p) ^ (1 - 1) * rexp (-s⁻¹ * (x - p) ^ 2)) - 2 / s * ((x - p) ^ (1 + 1) * rexp (-s⁻¹ * (x - p) ^ 2)))) + ((a - p) * (b - p) + s / 2) * g1 s p x
  unfold g1;generalize exp _=e;push_cast;field_simp;/-> e : ℝ  ⊢ (a - x) * (b - x) * e * 2 = e * ((a + b - 2 * p) * (s * 0 - 2 * (x - p)) - (s - 2 * (x - p) ^ 2) + (2 * (a - p) * (b - p) + s)) -/ ring
lemma gsm {s:ℝ} (h:0<s) (p:Space) (k) (a b:ℝ) : HI (fun x:Space=>(a-x k)*(b-x k)*gs s p x) ((a-p k)*(b-p k)+s/2) := by
  let f l x := (if l=k then (a-x)*(b-x) else 1)*g1 s (p l) x
  have H (l) : HI (f l) (if l=k then (a-p k)*(b-p k)+s/2 else 1) := by
    by_cases e:l=k
    --> e : l = k
    · simpa [f,e] using g1m h (p k) a b
    --> e : ¬l = k
    · simpa [f,e] using g1i h (p l)
  have P : HI (fun x:Fin 3→ℝ=>∏l,f l (x l)) _ := ⟨Integrable.fintype_prod fun l=>(H l).1,integral_fintype_prod_volume_eq_prod f⟩
  --> P : HI (fun x => ∏ l, f l (x l)) (∏ i, ∫ (x : ℝ), f i x)
  refine (P.comp (PiLp.volume_preserving_ofLp (Fin 3))).cg (fun x=>?_) (by simp [(H _).2])
  --> x : WithLp 2 (Fin 3 → ℝ)  ⊢ (a - x.ofLp k) * (b - x.ofLp k) * gs s p x = ∏ l, f l (x.ofLp l)
  simp only [f,prod_mul_distrib,prod_ite_eq',mem_univ,if_true];congr 1
  --> ⊢ gs s p x = ∏ x_1, g1 s (p.ofLp x_1) (x.ofLp x_1)
  simp only [gs,g1,Fin.prod_univ_three,div_mul_div_comm,←exp_add,nsq];congr 1
  --> ⊢ rexp (-((p - x).ofLp 0 ^ 2 + (p - x).ofLp 1 ^ 2 + (p - x).ofLp 2 ^ 2) / s) = rexp (-s⁻¹ * (x.ofLp 0 - p.ofLp 0) ^ 2 + -s⁻¹ * (x.ofLp 1 - p.ofLp 1) ^ 2 + -s⁻¹ * (x.ofLp 2 - p.ofLp 2) ^ 2)
  · congr 1;simp only [PiLp.sub_apply];/-> ⊢ -((p.ofLp 0 - x.ofLp 0) ^ 2 + (p.ofLp 1 - x.ofLp 1) ^ 2 + (p.ofLp 2 - x.ofLp 2) ^ 2) / s = … + -s⁻¹ * (x.ofLp 2 - p.ofLp 2) ^ 2 -/ ring
  --> ⊢ √(π * s) ^ 3 = √(π * s) * √(π * s) * √(π * s)
  · ring
lemma gs_cd (s a) : ContDiff ℝ (⊤:ℕ∞) (gs s a) := (((contDiff_const.sub contDiff_id).norm_sq ℝ).neg.div_const _).exp.div_const _
lemma gs_pd (s a k x) : pd k (gs s a) x=2/s*(a k-x k)*gs s a x := by
  have D : HasFDerivAt (gs s a) _ x := ((((hasFDerivAt_id (𝕜:=ℝ) x).const_sub a).norm_sq).neg.mul_const s⁻¹).exp.mul_const (√(π*s)^3)⁻¹
  --> D : HasFDerivAt (gs s a) ((√(π * s) ^ 3)⁻¹ • rexp ((-fun x => ‖a - id x‖ ^ 2) x * s⁻¹) • s⁻¹ • -(2 • (innerSL ℝ) (a - id x) ∘SL (-ContinuousLinearMap.id ℝ Space))) x
  simp [pd,D.fderiv,gs,EuclideanSpace.inner_single_right];/-> ⊢ -((√(π * s) ^ 3)⁻¹ * (rexp (-(‖a - x‖ ^ 2 * s⁻¹)) * (s⁻¹ * (2 * (x.ofLp k - a.ofLp k))))) = 2 / s * (a.ofLp k - x.ofLp k) * (rexp (-‖a - x‖ ^ 2 / s) / √(π * s) ^ 3) -/ ring_nf
lemma gs_kin {s t:ℝ} (h:0<s) (l:0<t) (a b k) : HI (fun x=>pd k (gs s a) x*pd k (gs t b) x) (gs (s+t) a b*(2/(s+t)-4*(a k-b k)^2/(s+t)^2)) := by
  refine ((gsm (s:=s*t/(s+t)) (by positivity) (cen s t a b) k (a k) (b k)).mul (4/s/t*gs (s+t) a b)).cg (fun x=>?_) ?_
  --> x : Space
  --> ⊢ pd k (gs s a) x * pd k (gs t b) x = 4 / s / t * gs (s + t) a b * ((a.ofLp k - x.ofLp k) * (b.ofLp k - x.ofLp k) * gs (s * t / (s + t)) (cen s t a b) x)
  · rw [gs_pd,gs_pd];/-> ⊢ 2 / s * (a.ofLp k - x.ofLp k) * gs s a x * (2 / t * (b.ofLp k - x.ofLp k) * gs t b x) = … -/ linear_combination 4/s/t*(a k-x k)*(b k-x k)*gs_mul h l a b x
  --> ⊢ gs (s + t) a b * … = 4 / s / t * gs (s + t) a b * ((a.ofLp k - (cen s t a b).ofLp k) * (b.ofLp k - (cen s t a b).ofLp k) + s * t / (s + t) / 2)
  · simp [cen];field_simp;/-> ⊢ s * t * gs (s + t) a b * 2 * ((s + t) * 2 - 4 * (a.ofLp k - b.ofLp k) ^ 2) = gs (s + t) a b * 4 * (2 * ((s + t) * a.ofLp k - (t * a.ofLp k + s * b.ofLp k)) * ((s + t) * b.ofLp k - (t * a.ofLp k + s * b.ofLp k)) + s * t * (s + t)) -/ ring
def bC (a:ℕ) : Space := !₂[bc a 0,bc a 1,bc a 2]
def pC (a b:ℕ) : Space := !₂[pc a b 0,pc a b 1,pc a b 2]
def ax (z:ℝ) : Space := !₂[0,0,z]
def bs (a:ℕ) := gs (bw a) (bC a)
def orb (c:ℕ→ℝ) (x:Space) := ∑a∈range nb,c a*bs a x
def ip (c d:ℕ→ℝ) := ∑a∈range nb,∑b∈range nb,c a*d b*SS a b
lemma SS_eq (a b) : SS a b=gs (bw a+bw b) (bC a) (bC b) := by rw [gs,nsq];/-> ⊢ SS a b = rexp (-((bC a - bC b).ofLp 0 ^ 2 + (bC a - bC b).ofLp 1 ^ 2 + (bC a - bC b).ofLp 2 ^ 2) / (bw a + bw b)) / √(π * (bw a + bw b)) ^ 3 -/ simp [SS,bd,bC,sum_range_succ]
lemma ip_symm (c d) : ip c d=ip d c := by
  unfold ip;rw [sum_comm];sc;sc;rw [SS_eq,SS_eq,gs_symm,add_comm];/-> x✝³ : ℕ;  x✝² : x✝³ ∈ range nb;  x✝¹ : ℕ;  x✝ : x✝¹ ∈ range nb  ⊢ c x✝¹ * d x✝³ * gs (bw x✝³ + bw x✝¹) (bC x✝³) (bC x✝¹) = d x✝³ * c x✝¹ * gs (bw x✝³ + bw x✝¹) (bC x✝³) (bC x✝¹) -/ ring
lemma ip_orth (N:∀i<17,0<NN i) (i) : i<17→∀j< i,i/9=j/9→ip (CC i) (CC j)=0 := by
  induction i using Nat.strong_induction_on with | _ i ih
  --> ih : ∀ m < i, m < 17 → ∀ j < m, m / 9 = j / 9 → ip (CC m) (CC j) = 0
  intro hi j hj e
  --> hi : i < 17;  j : ℕ;  hj : j < i;  e : i / 9 = j / 9
  let t l := if l< i∧(i<9∨9 ≤ l) then ip (co i) (CC l)/NN l else 0
  have C (p) : CC i p=co i p-∑l∈range i,t l*CC l p := by
    rw [CC];/-> ⊢ (co i p - ∑ j ∈ range i, if j < i ∧ (i < 9 ∨ 9 ≤ j) then ((∑ a ∈ range nb, ∑ b ∈ range nb, co i a * CC j b * SS a b) / ∑ a ∈ range nb, ∑ b ∈ range nb, CC j a * CC j b * SS a b) * CC j p else 0) = … -/ simp only [t,ite_mul,zero_mul,ip,NN]
  have L (d) : ip (CC i) d=ip (co i) d-∑l∈range i,t l*ip (CC l) d := by
    simp only [ip,C,sub_mul,sum_sub_distrib,sum_mul,mul_sum,mul_assoc];congr 1
    --> ⊢ ∑ x ∈ range nb, ∑ x_1 ∈ range nb, ∑ x_2 ∈ range i, t x_2 * (CC x_2 x * (d x_1 * SS x x_1)) = ∑ x ∈ range i, ∑ x_1 ∈ range nb, ∑ i ∈ range nb, t x * (CC x x_1 * (d i * SS x_1 i))
    symm;rw [sum_comm];sc;/-> x✝ : x✝¹ ∈ range nb  ⊢ ∑ x ∈ range i, ∑ i ∈ range nb, t x * (CC x x✝¹ * (d i * SS x✝¹ i)) = ∑ x ∈ range nb, ∑ x_1 ∈ range i, t x_1 * (CC x_1 x✝¹ * (d x * SS x✝¹ x)) -/ rw [sum_comm]
  rw [L,sum_eq_single_of_mem j (mem_range.2 hj)]
  --> ⊢ ip (co i) (CC j) - t j * ip (CC j) (CC j) = 0
  · simp only [t];/-> ⊢ ip (co i) (CC j) - (if j < i ∧ (i < 9 ∨ 9 ≤ j) then ip (co i) (CC j) / NN j else 0) * ip (CC j) (CC j) = 0 -/ rw [if_pos (by omega),show ip (CC j) (CC j)=NN j from rfl,div_mul_cancel₀ _ (N j (by omega)).ne',sub_self]
  --> ⊢ ∀ b ∈ range i, b ≠ j → t b * ip (CC b) (CC j) = 0
  intro l hl ne
  --> l : ℕ;  hl : l ∈ range i;  ne : l ≠ j  ⊢ t l * ip (CC l) (CC j) = 0
  simp only [t];split_ifs with h
  --> h : l < i ∧ (i < 9 ∨ 9 ≤ l)  ⊢ ip (co i) (CC l) / NN l * ip (CC l) (CC j) = 0
  · rcases lt_or_gt_of_ne ne with k|k
    --> k : l < j
    · rw [ip_symm (CC l),ih j hj (by omega) l k (by omega),mul_zero]
    --> k : j < l
    · rw [ih l h.1 (by omega) j k (by omega),mul_zero]
  --> h : ¬(l < i ∧ (i < 9 ∨ 9 ≤ l))  ⊢ 0 * ip (CC l) (CC j) = 0
  · simp
def Vn (x:Space) := ∑a∈range 4,ZZ a*(1/‖x-ax (RR a)‖)
def Ve (x:Fin 17→Space) := (∑i,∑j,1/‖x i-x j‖)/2-∑i,Vn (x i)
def cn (i a:ℕ) := CC i a/√(NN i)
section
variable (w:∀a∈range nb,0<bw a)
include w
lemma pw_pos {a b} (h:a∈range nb) (k:b∈range nb) : 0<pw a b := by have := w a h;have := w b k;unfold pw;/-> this✝ : 0 < bw a;  this : 0 < bw b  ⊢ 0 < bw a * bw b / (bw a + bw b) -/ positivity
lemma orb_mul (c d x) : orb c x*orb d x=∑a∈range nb,∑b∈range nb,c a*d b*SS a b*gs (pw a b) (pC a b) x := by
  rw [orb,orb,sum_mul_sum];refine sum_congr rfl fun a h=>sum_congr rfl fun b k=>?_
  --> a : ℕ;  h : a ∈ range nb;  b : ℕ;  k : b ∈ range nb
  --> ⊢ c a * bs a x * (d b * bs b x) = c a * d b * SS a b * gs (pw a b) (pC a b) x
  have : pC a b=cen (bw a) (bw b) (bC a) (bC b) := by ext l;/-> l : Fin 3  ⊢ (pC a b).ofLp l = (cen (bw a) (bw b) (bC a) (bC b)).ofLp l -/ fin_cases l <;> simp [pC,cen,bC,pc] <;> ring
  rw [this,SS_eq,pw,bs,bs];/-> ⊢ c a * gs (bw a) (bC a) x * (d b * gs (bw b) (bC b) x) = c a * d b * gs (bw a + bw b) (bC a) (bC b) * gs (bw a * bw b / (bw a + bw b)) (cen (bw a) (bw b) (bC a) (bC b)) x -/ linear_combination c a*d b*gs_mul (w a h) (w b k) (bC a) (bC b) x
lemma orb_S (c d) : HI (fun x=>orb c x*orb d x) (ip c d) :=
  (HI.sum _ fun a h=>HI.sum _ fun b k=>(gs_int (pw_pos w h k) (pC a b)).mul (c a*d b*SS a b)).cg (orb_mul w c d) (by simp [ip])
lemma orb_V (c d z) : HI (fun x=>orb c x*(orb d x*(1/‖x-ax z‖))) (∑a∈range nb,∑b∈range nb,c a*d b*SS a b*KK (pw a b) (pc a b 0^2+pc a b 1^2+(pc a b 2-z)^2)) := by
  simp only [←mul_assoc,orb_mul w,sum_mul]
  --> ⊢ HI (fun x => ∑ x_1 ∈ range nb, ∑ i ∈ range nb, c x_1 * d i * SS x_1 i * gs (pw x_1 i) (pC x_1 i) x * (1 / ‖x - ax z‖)) …
  refine HI.sum _ fun a h=>HI.sum _ fun b k=>((gs_nuc (pw_pos w h k) (pC a b) (ax z)).mul (c a*d b*SS a b)).cg (fun x=>by ring) ?_
  --> a : ℕ;  h : a ∈ range nb;  b : ℕ;  k : b ∈ range nb
  --> ⊢ … = c a * d b * SS a b * Kc (pw a b) (pC a b) (ax z)
  rw [Kc_eq (pw_pos w h k),nsq];/-> ⊢ … = c a * d b * SS a b * KK (pw a b) ((pC a b - ax z).ofLp 0 ^ 2 + (pC a b - ax z).ofLp 1 ^ 2 + (pC a b - ax z).ofLp 2 ^ 2) -/ simp [pC,ax]
lemma orb_T (c d) (k:Fin 3) : HI (fun x=>pd k (orb c) x*pd k (orb d) x) (∑a∈range nb,∑b∈range nb,c a*d b*(SS a b*(2/(bw a+bw b)-4*(bc a k-bc b k)^2/(bw a+bw b)^2))) := by
  unfold orb;simp only [pd_sum _ _ bs fun a=>(gs_cd _ _).differentiable (by simp),sum_mul_sum]
  --> ⊢ HI (fun x => ∑ i ∈ range nb, ∑ j ∈ range nb, c i * pd k (bs i) x * (d j * pd k (bs j) x)) …
  refine HI.sum _ fun a h=>HI.sum _ fun b l=>((gs_kin (w a h) (w b l) (bC a) (bC b) k).mul (c a*d b)).cg (fun x=>by unfold bs;ring) ?_
  --> a : ℕ;  h : a ∈ range nb;  b : ℕ;  l : b ∈ range nb
  --> ⊢ … = c a * d b * (gs (bw a + bw b) (bC a) (bC b) * (2 / (bw a + bw b) - 4 * ((bC a).ofLp k - (bC b).ofLp k) ^ 2 / (bw a + bw b) ^ 2))
  rw [SS_eq];/-> ⊢ c a * d b * (gs (bw a + bw b) (bC a) (bC b) * …) = … -/ fin_cases k <;> rfl
lemma orb_E (p q r s) : HI (fun x:Space×Space=>orb p x.1*orb q x.1*(orb r x.2*orb s x.2*(1/‖x.2-x.1‖))) (∑a∈range nb,∑b∈range nb,∑c∈range nb,∑d∈range nb,p a*q b*r c*s d*(SS a b*SS c d*er a b c d)) := by
  simp only [orb_mul w,sum_mul];simp only [mul_sum]
  --> ⊢ HI (fun x => ∑ x_1 ∈ range nb, ∑ x_2 ∈ range nb, ∑ x_3 ∈ range nb, ∑ i ∈ range nb, p x_1 * q x_2 * SS x_1 x_2 * gs (pw x_1 x_2) (pC x_1 x_2) x.1 * (r x_3 * s i * SS x_3 i * gs (pw x_3 i) (pC x_3 i) x.2 * (1 / ‖x.2 - x.1‖))) …
  refine HI.sum _ fun a h=>HI.sum _ fun b k=>HI.sum _ fun c l=>HI.sum _ fun d m=>((gs_two (pw_pos w h k) (pw_pos w l m) (pC a b) (pC c d)).mul (p a*q b*r c*s d*SS a b*SS c d)).cg (fun x=>by ring) ?_
  --> a : ℕ;  h : a ∈ range nb;  b : ℕ;  k : b ∈ range nb;  c : ℕ;  l : c ∈ range nb;  d : ℕ
  --> m : d ∈ range nb
  --> ⊢ … = p a * q b * r c * s d * SS a b * SS c d * Kc (pw a b + pw c d) (pC a b) (pC c d)
  rw [Kc_eq (add_pos (pw_pos w h k) (pw_pos w l m)),nsq];/-> ⊢ … = … * KK (pw a b + pw c d) ((pC a b - pC c d).ofLp 0 ^ 2 + (pC a b - pC c d).ofLp 1 ^ 2 + (pC a b - pC c d).ofLp 2 ^ 2) -/ simp [pC,er,sum_range_succ,mul_assoc]
end
lemma ET_eq (a b c d) : ET (min a b) (max a b) (min c d) (max c d)=er a b c d := by
  have p (a b) : pw (min a b) (max a b)=pw a b := by rcases le_total a b with h|h <;> simp [h,pw,add_comm,mul_comm]
  have q (a b k) : pc (min a b) (max a b) k=pc a b k := by rcases le_total a b with h|h <;> simp [h,pc,add_comm]
  rw [ET,if_pos ⟨min_le_max,min_le_max⟩];/-> ⊢ er (min a b) (max a b) (min c d) (max c d) = er a b c d -/ simp only [er,p,q]
lemma trial (w:∀a∈range nb,0<bw a) (N:∀i<17,0<NN i) : ∃(f:(Fin 17→Space)→ℝ) (n t v:ℝ),ContDiff ℝ (⊤:ℕ∞) f∧Pauli 9 f∧0<n∧HI (fun x=>f x^2) n∧HI (kinetic (fun _=>1) f) t∧HI (fun x=>Ve x*f x^2) v∧t+v=n*EU := by
  let sp (i:Fin 17) := i.val/9
  let φ (i:Fin 17) := orb (cn i)
  have cd (i) : ContDiff ℝ (⊤:ℕ∞) (φ i) := ContDiff.sum fun a _=>contDiff_const.mul (gs_cd _ _)
  have cc (i:Fin 17) (a b) : cn i a*cn i b=CC i a*CC i b/NN i := by rw [cn,cn,div_mul_div_comm,mul_self_sqrt (N i i.2).le]
  have n1 (i:Fin 17) : ip (cn i) (cn i)=1 := by
    simp only [ip,cc,div_mul_eq_mul_div,←sum_div];/-> ⊢ (∑ i_1 ∈ range nb, ∑ i_2 ∈ range nb, CC (↑i) i_1 * CC (↑i) i_2 * SS i_1 i_2) / NN ↑i = 1 -/ exact div_self (N i i.2).ne'
  have O (i j) (e:sp i=sp j) : HI (fun x=>φ i x*φ j x) (if i=j then 1 else 0) := by
    refine (orb_S w (cn i) (cn j)).cg (fun _=>rfl) ?_
    --> ⊢ (if i = j then 1 else 0) = ip (cn ↑i) (cn ↑j)
    split_ifs with h
    --> h : i = j  ⊢ 1 = ip (cn ↑i) (cn ↑j)
    · rw [h,n1]
    --> h : ¬i = j  ⊢ 0 = ip (cn ↑i) (cn ↑j)
    have : ip (CC i) (CC j)=0 := by
      rcases (lt_or_gt_of_ne h).symm with k|k
      --> k : j < i
      · exact ip_orth N i i.2 j k e
      --> k : i < j
      · rw [ip_symm];/-> ⊢ ip (CC ↑j) (CC ↑i) = 0 -/ exact ip_orth N j j.2 i k e.symm
    trans ip (CC i) (CC j)/√(NN i)/√(NN j)
    --> ⊢ 0 = ip (CC ↑i) (CC ↑j) / √(NN ↑i) / √(NN ↑j)
    · simp [this]
    --> ⊢ ip (CC ↑i) (CC ↑j) / √(NN ↑i) / √(NN ↑j) = ip (cn ↑i) (cn ↑j)
    simp only [ip,cn,sum_div];sc;sc;/-> x✝³ : ℕ;  x✝² : x✝³ ∈ range nb;  x✝¹ : ℕ;  x✝ : x✝¹ ∈ range nb  ⊢ CC (↑i) x✝³ * CC (↑j) x✝¹ * SS x✝³ x✝¹ / √(NN ↑i) / √(NN ↑j) = CC (↑i) x✝³ / √(NN ↑i) * (CC (↑j) x✝¹ / √(NN ↑j)) * SS x✝³ x✝¹ -/ ring
  have H0 := (SL1 (n:=15) O (χ:=φ) (ξ:=φ) fun i j=>orb_S w _ _).mul (1/17)
  --> H0 : HI (fun x => 1 / 17 * ∑ i, SM sp φ φ i x * SM sp φ φ i x) (1 / 17 * (↑(#(GG sp)) * ∑ a, ip (cn ↑a) (cn ↑a)))
  have H1 := (HI.sum univ fun k _=>SL1 (n:=15) O (χ:=fun i=>pd k (φ i)) (ξ:=fun i=>pd k (φ i)) fun i j=>orb_T w _ _ k).mul (1/2)
  --> H1 : HI (fun x => 1 / 2 * ∑ i, ∑ i_1, SM sp φ (fun i_2 => pd i (φ i_2)) i_1 x * SM sp φ (fun i_2 => pd i (φ i_2)) i_1 x) (1 / 2 * ∑ i, ↑(#(GG sp)) * ∑ a, ∑ a_1 ∈ range nb, ∑ b ∈ range nb, cn (↑a) a_1 * cn (↑a) b * (SS a_1 b * (2 / (bw a_1 + bw b) - 4 * (bc a_1 ↑i - bc b ↑i) ^ 2 / (bw a_1 + bw b) ^ 2)))
  have H2 := HI.sum (range 4) fun a _=>(SLV (n:=15) O fun i j=>orb_V w (cn i) (cn j) (RR a)).mul (ZZ a)
  --> H2 : HI (fun x => ∑ i ∈ range 4, ZZ i * ((∑ i_1, 1 / ‖x i_1 - ax (RR i)‖) * SL sp φ x ^ 2)) (∑ i ∈ range 4, ZZ i * (↑(#(GG sp)) * ∑ a, ∑ a_1 ∈ range nb, ∑ b ∈ range nb, cn (↑a) a_1 * cn (↑a) b * SS a_1 b * KK (pw a_1 b) (pc a_1 b 0 ^ 2 + pc a_1 b 1 ^ 2 + (pc a_1 b 2 - RR i) ^ 2)))
  have H3 := (SL2 (n:=15) O fun i j k l=>orb_E w (cn i) (cn j) (cn k) (cn l)).cg (u:=(GG (n:=15) sp).card*EE) (fun _=>rfl) (by
    --> ⊢ ↑(#(GG sp)) * EE = ↑(#(GG sp)) * ∑ a, ∑ b, (∑ a_1 ∈ range nb, ∑ b_1 ∈ range nb, ∑ c ∈ range nb, ∑ d ∈ range nb, cn (↑a) a_1 * cn (↑a) b_1 * cn (↑b) c * cn (↑b) d * (SS a_1 b_1 * SS c d * er a_1 b_1 c d) - if sp a = sp b then ∑ a_1 ∈ range nb, ∑ b_1 ∈ range nb, ∑ c ∈ range nb, ∑ d ∈ range nb, cn (↑a) a_1 * cn (↑b) b_1 * cn (↑b) c * cn (↑a) d * (SS a_1 b_1 * SS c d * er a_1 b_1 c d) else 0)
    refine congrArg _ ?_
    --> ⊢ EE = ∑ a, ∑ b, (∑ a_1 ∈ range nb, ∑ b_1 ∈ range nb, ∑ c ∈ range nb, ∑ d ∈ range nb, cn (↑a) a_1 * cn (↑a) b_1 * cn (↑b) c * cn (↑b) d * (SS a_1 b_1 * SS c d * er a_1 b_1 c d) - if sp a = sp b then ∑ a_1 ∈ range nb, ∑ b_1 ∈ range nb, ∑ c ∈ range nb, ∑ d ∈ range nb, cn (↑a) a_1 * cn (↑b) b_1 * cn (↑b) c * cn (↑a) d * (SS a_1 b_1 * SS c d * er a_1 b_1 c d) else 0)
    have (p:Prop) [Decidable p] (f:ℕ→ℝ) : (if p then ∑a∈range nb,f a else 0)=∑a∈range nb,if p then f a else 0 := by split_ifs <;> simp
    simp only [this,←sum_sub_distrib,sum_comm (s:=(univ:Finset (Fin (15+2)))) (t:=range nb),EE,ET_eq]
    sc;sc;sc;sc
    --> x✝⁷ : ℕ;  x✝⁶ : x✝⁷ ∈ range nb;  x✝⁵ : ℕ;  x✝⁴ : x✝⁵ ∈ range nb;  x✝³ : ℕ;  x✝² : x✝³ ∈ range nb
    --> x✝¹ : ℕ;  x✝ : x✝¹ ∈ range nb  ⊢ (long)
    have P (s a b) : PP s a b=∑i:Fin 17,(if sp i=s then 1 else 0)*(cn i a*cn i b) := by
      rw [PP,sum_range];sc;rw [cc];push_cast;simp only [sp];/-> x✝⁸ : x✝⁹ ∈ range nb;  x✝¹ : Fin 17;  x✝ : x✝¹ ∈ univ  ⊢ (if ↑x✝¹ / 9 = s then 1 else 0) * CC (↑x✝¹) a * CC (↑x✝¹) b / NN ↑x✝¹ = (if ↑x✝¹ / 9 = s then 1 else 0) * (CC (↑x✝¹) a * CC (↑x✝¹) b / NN ↑x✝¹) -/ ring
    simp only [P,←sum_add_distrib,sum_mul_sum,←sum_sub_distrib];simp only [sum_mul]
    refine sum_congr rfl fun i _=>sum_congr rfl fun j _=>?_
    --> x✝⁸ : x✝⁹ ∈ range nb;  i : Fin 17;  x✝¹ : i ∈ univ;  j : Fin 17;  x✝ : j ∈ univ  ⊢ (long)
    have s (i) : sp i=0∨sp i=1 := by simp only [sp];/-> ⊢ ↑i / 9 = 0 ∨ ↑i / 9 = 1 -/ omega
    rcases s i with h|h <;> rcases s j with k|k <;> simp only [h,k,if_true,zero_ne_one,one_ne_zero,if_false] <;> ring)
  --> H3 : HI (fun x => ∑ i, ∑ j, 1 / ‖x i - x j‖ * SL sp φ x ^ 2) (↑(#(GG sp)) * EE)
  have pos : (0:ℝ)<(GG (n:=15) sp).card := Nat.cast_pos.2 (card_pos.2 ⟨1,(mGG _ _).2 fun _=>rfl⟩)
  generalize ((GG (n:=15) sp).card:ℝ)=G at H0 H1 H2 H3 pos
  --> G : ℝ
  --> H0 : HI (fun x => 1 / 17 * ∑ i, SM sp φ φ i x * SM sp φ φ i x) (1 / 17 * (G * ∑ a, ip (cn ↑a) (cn ↑a)))
  --> H1 : HI … (1 / 2 * ∑ i, G * …);  H2 : HI … (∑ i ∈ range 4, ZZ i * (G * …))
  --> H3 : HI (fun x => ∑ i, ∑ j, 1 / ‖x i - x j‖ * SL sp φ x ^ 2) (G * EE);  pos : 0 < G
  refine ⟨SL (n:=15) sp φ,G,_,_,SL_cd _ _ cd,fun i j h k=>SL_anti (n:=15) _ _ h (by simp only [sp];omega),pos,H0.cg (fun x=>?_) ?_,H1.cg (fun x=>?_) rfl,((H3.mul (1/2)).sub H2).cg (fun x=>?_) rfl,?_⟩ <;> clear H0 H1 H2 H3
  --> x : Fin (15 + 2) → Space  ⊢ SL sp φ x ^ 2 = 1 / 17 * ∑ i, SM sp φ φ i x * SM sp φ φ i x
  · simp [←SL_eq,sq]
  --> ⊢ G = 1 / 17 * (G * ∑ a, ip (cn ↑a) (cn ↑a))
  · simp [n1];/-> ⊢ G = 17⁻¹ * (G * 17) -/ ring
  --> x : Fin (15 + 2) → Space
  --> ⊢ kinetic (fun x => 1) (SL sp φ) x = 1 / 2 * ∑ i, ∑ i_1, SM sp φ (fun i_2 => pd i (φ i_2)) i_1 x * SM sp φ (fun i_2 => pd i (φ i_2)) i_1 x
  · rw [kinetic,sum_comm];simp only [mul_sum];sc;sc;rw [SL_d (n:=15) sp φ cd];/-> x✝³ : Fin 3;  x✝² : x✝³ ∈ univ;  x✝¹ : Fin 17;  x✝ : x✝¹ ∈ univ  ⊢ SM sp φ (fun a => pd x✝³ (φ a)) x✝¹ x ^ 2 / (2 * 1) = 1 / 2 * (SM sp φ (fun i => pd x✝³ (φ i)) x✝¹ x * SM sp φ (fun i => pd x✝³ (φ i)) x✝¹ x) -/ ring
  --> x : Fin (15 + 2) → Space
  --> ⊢ Ve x * SL sp φ x ^ 2 = 1 / 2 * ∑ i, ∑ j, 1 / ‖x i - x j‖ * SL sp φ x ^ 2 - ∑ i ∈ range 4, ZZ i * ((∑ i_1, 1 / ‖x i_1 - ax (RR i)‖) * SL sp φ x ^ 2)
  · simp only [Ve,Vn,sub_mul,sum_div,sum_mul,mul_sum];refine congrArg₂ _ ?_ ?_
    --> ⊢ ∑ x_1, ∑ i, 1 / ‖x x_1 - x i‖ / 2 * SL sp φ x ^ 2 = ∑ x_1, ∑ i, 1 / 2 * (1 / ‖x x_1 - x i‖ * SL sp φ x ^ 2)
    · sc;sc;/-> x✝³ : Fin 17;  x✝² : x✝³ ∈ univ;  x✝¹ : Fin 17;  x✝ : x✝¹ ∈ univ  ⊢ 1 / ‖x x✝³ - x x✝¹‖ / 2 * SL sp φ x ^ 2 = 1 / 2 * (1 / ‖x x✝³ - x x✝¹‖ * SL sp φ x ^ 2) -/ ring
    --> ⊢ ∑ x_1, ∑ i ∈ range 4, ZZ i * (1 / ‖x x_1 - ax (RR i)‖) * SL sp φ x ^ 2 = ∑ x_1 ∈ range 4, ∑ i, ZZ x_1 * (1 / ‖x i - ax (RR x_1)‖ * SL sp φ x ^ 2)
    · rw [sum_comm];sc;sc;/-> x✝³ : ℕ;  x✝² : x✝³ ∈ range 4;  x✝¹ : Fin 17;  x✝ : x✝¹ ∈ univ  ⊢ ZZ x✝³ * (1 / ‖x x✝¹ - ax (RR x✝³)‖) * SL sp φ x ^ 2 = ZZ x✝³ * (1 / ‖x x✝¹ - ax (RR x✝³)‖ * SL sp φ x ^ 2) -/ ring
  --> ⊢ 1 / 2 * ∑ i, G * ∑ a, ∑ a_1 ∈ range nb, ∑ b ∈ range nb, cn (↑a) a_1 * cn (↑a) b * (SS a_1 b * (2 / (bw a_1 + bw b) - 4 * (bc a_1 ↑i - bc b ↑i) ^ 2 / (bw a_1 + bw b) ^ 2)) + (1 / 2 * (G * EE) - ∑ i ∈ range 4, ZZ i * (G * ∑ a, ∑ a_1 ∈ range nb, ∑ b ∈ range nb, cn (↑a) a_1 * cn (↑a) b * SS a_1 b * KK (pw a_1 b) (pc a_1 b 0 ^ 2 + pc a_1 b 1 ^ 2 + (pc a_1 b 2 - RR i) ^ 2))) = G * EU
  · simp only [cc,div_mul_eq_mul_div _ (NN _),←sum_div _ _ (NN _)]
    --> ⊢ 1 / 2 * ∑ x, G * ∑ x_1, (∑ i ∈ range nb, ∑ i_1 ∈ range nb, CC (↑x_1) i * CC (↑x_1) i_1 * (SS i i_1 * (2 / (bw i + bw i_1) - 4 * (bc i ↑x - bc i_1 ↑x) ^ 2 / (bw i + bw i_1) ^ 2))) / NN ↑x_1 + (1 / 2 * (G * EE) - ∑ x ∈ range 4, ZZ x * (G * ∑ x_1, (∑ i ∈ range nb, ∑ i_1 ∈ range nb, CC (↑x_1) i * CC (↑x_1) i_1 * SS i i_1 * KK (pw i i_1) (pc i i_1 0 ^ 2 + pc i i_1 1 ^ 2 + (pc i i_1 2 - RR x) ^ 2)) / NN ↑x_1)) = G * EU
    have a (x y z u v:ℝ) (h:x=G*u) (k:z=G*v) : x+(1/2*(G*y)-z)=G*(u-v+y/2) := by rw [h,k];/-> ⊢ G * u + (1 / 2 * (G * y) - G * v) = G * (u - v + y / 2) -/ ring
    rw [EU,sum_range (n:=17)];simp only [sub_div _ _ (NN _),sum_sub_distrib]
    --> ⊢ … = G * (∑ x, TT ↑x / 2 / NN ↑x - ∑ x, (∑ a ∈ range 4, ZZ a * VV (↑x) (RR a)) / NN ↑x + EE / 2)
    apply a
    --> ⊢ … = G * ∑ x, TT ↑x / 2 / NN ↑x
    · simp only [TT,sum_range (n:=3),sum_div,mul_sum];rw [sum_comm];sc;sc;sc;sc;ring
    --> ⊢ ∑ x ∈ range 4, ZZ x * (G * ∑ x_1, (∑ i ∈ range nb, ∑ i_1 ∈ range nb, CC (↑x_1) i * CC (↑x_1) i_1 * SS i i_1 * KK (pw i i_1) (pc i i_1 0 ^ 2 + pc i i_1 1 ^ 2 + (pc i i_1 2 - RR x) ^ 2)) / NN ↑x_1) = G * ∑ x, (∑ a ∈ range 4, ZZ a * VV (↑x) (RR a)) / NN ↑x
    · simp only [VV,sum_div,mul_sum];rw [sum_comm];sc;sc;sc;sc;ring
end
noncomputable section
open Finset Numerics
lemma lehm {ι} (S:Finset ι) (n p:ℕ) (d:ι→ℝ) (u:ι→ℕ→ℝ) (Y v:ℕ→ℕ→ℝ) (hc:(S.filter (d ·<0)).card ≤ p)
    (hY:∀j<p,∀x:ℕ→ℝ,∑c∈range n,Y j c*x c=∑i∈S,d i*(∑c∈range n,u i c*v j c)*(∑c∈range n,u i c*x c))
    (hp:psd p fun i j=> -(∑c∈range n,Y i c*v j c)-if i=j then 1.000001 else 0) (x:ℕ→ℝ) :
    0 ≤ ∑i∈S,d i*(∑c∈range n,u i c*x c)*(∑c∈range n,u i c*x c)+∑j∈range p,(∑c∈range n,Y j c*x c)^2 := by
  classical
  let L (x:ℕ→ℝ) i := ∑c∈range n,u i c*x c
  have : ¬LinearIndependent ℝ (fun (o:Option (Fin p)) (i:S.filter (d ·<0))=>L (o.elim x fun j=>v j) i) := fun h=>by
    --> h : LinearIndependent ℝ fun o i => L (o.elim x fun j => v ↑j) ↑i  ⊢ False
    have := h.fintype_card_le_finrank
    --> this : Fintype.card (Option (Fin p)) ≤ Module.finrank ℝ (↥({x ∈ S | d x < 0}) → ℝ)
    rw [Module.finrank_fintype_fun_eq_card,Fintype.card_coe] at this
    --> this : Fintype.card (Option (Fin p)) ≤ #({x ∈ S | d x < 0})
    simp at this;/-> this : p < #({x ∈ S | d x < 0}) -/ omega
  obtain ⟨g,z,o,ne⟩ := Fintype.not_linearIndependent_iff.1 this
  --> g : Option (Fin p) → ℝ;  z : (∑ i, g i • fun i_1 => L (i.elim x fun j => v ↑j) ↑i_1) = 0
  --> o : Option (Fin p);  ne : g o ≠ 0
  let t := g none
  let a (j:ℕ) := if h:j<p then g (some ⟨j,h⟩) else 0
  let w i := ∑j∈range p,a j*L (v j) i
  let b j := ∑c∈range n,Y j c*x c
  have h1 : 0 ≤ t^2*(∑i∈S,d i*L x i*L x i)+2*t*(∑i∈S,d i*w i*L x i)+∑i∈S,d i*w i*w i := by
    simp only [mul_sum,←sum_add_distrib]
    --> ⊢ 0 ≤ ∑ x_1 ∈ S, (t ^ 2 * (d x_1 * L x x_1 * L x x_1) + 2 * t * (d x_1 * w x_1 * L x x_1) + d x_1 * w x_1 * w x_1)
    refine sum_nonneg fun i hi=>?_
    --> i : ι;  hi : i ∈ S
    --> ⊢ 0 ≤ t ^ 2 * (d i * L x i * L x i) + 2 * t * (d i * w i * L x i) + d i * w i * w i
    suffices 0 ≤ d i*(t*L x i+w i)^2 by linarith
    rcases lt_or_ge (d i) 0 with h|h
    --> h : d i < 0
    · have : t*L x i+w i=0 := by simpa [w,sum_range,a] using congrFun z ⟨i,mem_filter.2 ⟨hi,h⟩⟩
      simp [this]
    --> h : 0 ≤ d i
    · positivity
  have h2 (x) : ∑i∈S,d i*w i*L x i=∑j∈range p,a j*∑c∈range n,Y j c*x c := by
    conv_lhs => simp only [w,mul_sum,sum_mul]
    --> ⊢ ∑ x_1 ∈ S, ∑ i ∈ range p, d x_1 * (a i * L (v i) x_1) * L x x_1 = …
    rw [sum_comm];refine sum_congr rfl fun j h=>?_
    --> j : ℕ;  h : j ∈ range p
    --> ⊢ ∑ x_1 ∈ S, d x_1 * (a j * L (v j) x_1) * L x x_1 = a j * ∑ c ∈ range n, Y j c * x c
    rw [hY j (mem_range.1 h),mul_sum];sc;simp only [L];ring
  have h3 : ∑i∈S,d i*w i*w i=∑l∈range p,(∑i∈S,d i*w i*L (v l) i)*a l := by
    simp only [sum_mul];rw [sum_comm];sc;refine (mul_sum _ _ _).trans ?_;sc;/-> x✝³ : ι;  x✝² : x✝³ ∈ S;  x✝ : x✝¹ ∈ range p  ⊢ d x✝³ * w x✝³ * (a x✝¹ * L (v x✝¹) x✝³) = d x✝³ * w x✝³ * L (v x✝¹) x✝³ * a x✝¹ -/ ring
  simp only [h2,sum_mul] at h3
  --> h3 : ∑ i ∈ S, d i * w i * w i = ∑ x ∈ range p, ∑ i ∈ range p, (a i * ∑ c ∈ range n, Y i c * v x c) * a x
  rw [sum_comm] at h3
  --> h3 : ∑ i ∈ S, d i * w i * w i = ∑ y ∈ range p, ∑ x ∈ range p, (a y * ∑ c ∈ range n, Y y c * v x c) * a x
  have h4 := hp a
  simp only [mul_sub,sub_mul,sum_sub_distrib,mul_neg,neg_mul,sum_neg_distrib] at h4
  --> h4 : 0 ≤ -∑ x ∈ range p, ∑ x_1 ∈ range p, (a x * ∑ c ∈ range n, Y x c * v x_1 c) * a x_1 - ∑ x ∈ range p, ∑ x_1 ∈ range p, (a x * if x = x_1 then 1.000001 else 0) * a x_1
  have h5 : ∑i∈range p,∑j∈range p,a i*(if i=j then 1.000001 else 0)*a j=1.000001*∑j∈range p,a j^2 := by
    rw [mul_sum];refine sum_congr rfl fun j h=>?_
    --> j : ℕ;  h : j ∈ range p
    --> ⊢ ∑ j_1 ∈ range p, (a j * if j = j_1 then 1.000001 else 0) * a j_1 = 1.000001 * a j ^ 2
    simp [mem_range.1 h];/-> ⊢ a j * 1.000001 * a j = 1.000001 * a j ^ 2 -/ ring
  have h6 : 2*t*∑j∈range p,a j*b j ≤ t^2*∑j∈range p,b j^2+∑j∈range p,a j^2 := by
    simp only [mul_sum,←sum_add_distrib];/-> ⊢ ∑ i ∈ range p, 2 * t * (a i * b i) ≤ ∑ x ∈ range p, (t ^ 2 * b x ^ 2 + a x ^ 2) -/ exact sum_le_sum fun j _=>by linarith [sq_nonneg (t*b j-a j)]
  rw [h2] at h1
  --> h1 : 0 ≤ … + 2 * t * ∑ j ∈ range p, a j * ∑ c ∈ range n, Y j c * x c + ∑ i ∈ S, d i * w i * w i
  have h7 : 0.000001*∑j∈range p,a j^2 ≤ t^2*((∑i∈S,d i*L x i*L x i)+∑j∈range p,b j^2) := by simp only [b] at *;/-> h6 : 2 * t * ∑ x_1 ∈ range p, a x_1 * ∑ c ∈ range n, Y x_1 c * x c ≤ t ^ 2 * ∑ x_1 ∈ range p, (∑ c ∈ range n, Y x_1 c * x c) ^ 2 + ∑ j ∈ range p, a j ^ 2  ⊢ 1e-6 * ∑ j ∈ range p, a j ^ 2 ≤ t ^ 2 * (∑ i ∈ S, d i * L x i * L x i + ∑ x_1 ∈ range p, (∑ c ∈ range n, Y x_1 c * x c) ^ 2) -/ linarith
  by_cases e:t=0
  --> e : t = 0
  · exfalso
    --> ⊢ False
    cases o with
    --> ne : g none ≠ 0
    | none => exact ne e
    | some j =>
      --> j : Fin p;  ne : g (some j) ≠ 0
      have : 0<∑j∈range p,a j^2 := sum_pos' (fun _ _=>sq_nonneg _) ⟨j,by simp,by simp [a];/-> ⊢ 0 < g (some j) ^ 2 -/ positivity⟩
      rw [e] at h7;/-> h7 : 1e-6 * ∑ j ∈ range p, a j ^ 2 ≤ 0 ^ 2 * (∑ i ∈ S, d i * L x i * L x i + ∑ j ∈ range p, b j ^ 2) -/ linarith
  --> e : ¬t = 0
  exact nonneg_of_mul_nonneg_right (le_trans (by positivity) h7) (by positivity)
lemma shiftS (n s:ℕ) (F:ℕ→ℕ→ℝ) (h:∀c,n ≤ c+s→F c (c+s)=0) : ∑c∈range n,(if s ≤ c then F (c-s) c else 0)=∑c∈range n,F c (c+s) := by
  rw [←sum_filter,←sum_filter_of_ne (f:=fun c=>F c (c+s)) (p:=fun c=>c+s<n) (fun c _ k=>by by_contra! e;/-> c : ℕ;  x✝ : c ∈ range n;  k : F c (c + s) ≠ 0;  e : n ≤ c + s  ⊢ False -/ exact k (h c e))]
  --> ⊢ ∑ a ∈ range n with s ≤ a, F (a - s) a = ∑ x ∈ range n with x + s < n, F x (x + s)
  refine sum_nbij' (·-s) (·+s) ?_ ?_ ?_ ?_ ?_ <;> simp only [mem_filter,mem_range] <;> intro c h
  --> c : ℕ;  h : c < n ∧ s ≤ c  ⊢ c - s < n ∧ c - s + s < n
  any_goals omega
  --> c : ℕ;  h : c < n ∧ s ≤ c  ⊢ F (c - s) c = F (c - s) (c - s + s)
  rw [Nat.sub_add_cancel h.2]
def BF (n:ℕ) (e:ℕ→ℕ→ℝ) (x y:ℕ→ℝ) := ∑p∈range n,((∑q∈range n,e p q*(x p*y q+x q*y p))-e p p*(x p*y p))
lemma BF_add (n e f x y) : BF n (fun p q=>e p q+f p q) x y=BF n e x y+BF n f x y := by
  simp only [BF,add_mul,sum_add_distrib,sum_sub_distrib];ring
def ED (n s:ℕ) (k x y:ℕ→ℝ) := ∑c∈range n,k c*(x c-x (c+s))*(y c-y (c+s))
lemma BF_ed (n s:ℕ) (hs:0<s) (k x y:ℕ→ℝ) (h:∀c,n ≤ c+s→k c=0) : BF n (fun p q=>(if q=p then k p+(if s ≤ p then k (p-s) else 0) else 0)-if q=p+s then k p else 0) x y=ED n s k x y := by
  have := shiftS n s (fun c d=>k c*(x d*y d)) (fun c e=>by simp [h c e])
  --> this : (∑ c ∈ range n, if s ≤ c then k (c - s) * (x c * y c) else 0) = ∑ c ∈ range n, k c * (x (c + s) * y (c + s))
  rw [←sub_eq_zero] at this ⊢
  --> this : (∑ c ∈ range n, if s ≤ c then k (c - s) * (x c * y c) else 0) - ∑ c ∈ range n, k c * (x (c + s) * y (c + s)) = 0
  --> ⊢ … - ED n s k x y = 0
  refine Eq.trans ?_ this
  --> ⊢ … = (∑ c ∈ range n, if s ≤ c then k (c - s) * (x c * y c) else 0) - ∑ c ∈ range n, k c * (x (c + s) * y (c + s))
  rw [BF,ED,←sum_sub_distrib,←sum_sub_distrib];refine sum_congr rfl fun c hc=>?_
  --> c : ℕ;  hc : c ∈ range n
  --> ⊢ ∑ q ∈ range n, ((if q = c then k c + if s ≤ c then k (c - s) else 0 else 0) - if q = c + s then k c else 0) * (x c * y q + x q * y c) - ((if c = c then k c + if s ≤ c then k (c - s) else 0 else 0) - if c = c + s then k c else 0) * (x c * y c) - k c * (x c - x (c + s)) * (y c - y (c + s)) = (if s ≤ c then k (c - s) * (x c * y c) else 0) - k c * (x (c + s) * y (c + s))
  simp [sub_mul,mem_range.1 hc,hs.ne']
  --> ⊢ ((k c + if s ≤ c then k (c - s) else 0) * (x c * y c + x c * y c) - if c + s < n then k c * (x c * y (c + s) + x (c + s) * y c) else 0) - (k c + if s ≤ c then k (c - s) else 0) * (x c * y c) - … = …
  by_cases e:c+s<n
  --> e : c + s < n
  · split_ifs <;> ring
  --> e : ¬c + s < n
  · rw [h c (by omega)];/-> ⊢ ((0 + if s ≤ c then k (c - s) else 0) * (x c * y c + x c * y c) - if c + s < n then 0 * (x c * y (c + s) + x (c + s) * y c) else 0) - (0 + if s ≤ c then k (c - s) else 0) * (x c * y c) - 0 * (x c - x (c + s)) * (y c - y (c + s)) = … - 0 * (x (c + s) * y (c + s)) -/ split_ifs <;> ring
lemma Y_ed (n s:ℕ) (k x y:ℕ→ℝ) (h:∀c,n ≤ c+s→k c=0) : ∑c∈range n,(k c*(x c-x (c+s))-if s ≤ c then k (c-s)*(x (c-s)-x (c-s+s)) else 0)*y c=ED n s k x y := by
  simp only [sub_mul,sum_sub_distrib,ite_mul,zero_mul]
  --> ⊢ (∑ x_1 ∈ range n, k x_1 * (x x_1 - x (x_1 + s)) * y x_1 - ∑ x_1 ∈ range n, if s ≤ x_1 then k (x_1 - s) * (x (x_1 - s) - x (x_1 - s + s)) * y x_1 else 0) = ED n s k x y
  rw [shiftS n s (fun c d=>k c*(x c-x (c+s))*y d) (fun c e=>by simp [h c e]),←sum_sub_distrib,ED];sc;/-> x✝ : x✝¹ ∈ range n  ⊢ k x✝¹ * (x x✝¹ - x (x✝¹ + s)) * y x✝¹ - k x✝¹ * (x x✝¹ - x (x✝¹ + s)) * y (x✝¹ + s) = k x✝¹ * (x x✝¹ - x (x✝¹ + s)) * (y x✝¹ - y (x✝¹ + s)) -/ ring
def band (b:ℕ) (U:ℕ→ℕ→ℝ) (c p:ℕ) := if c ≤ p∧p ≤ c+b then U c (p-c) else 0
lemma ldl (n b:ℕ) (e U:ℕ→ℕ→ℝ) (he:∀p q,q<p∨p+b<q→e p q=0) (h0:∀c<n,U c 0≠0)
    (h:∀c j,U c j=e c (c+j)-∑t∈range (min c (b-j)),U (c-1-t) (t+1)*U (c-1-t) (t+1+j)/U (c-1-t) 0) (x y) :
    BF n e x y=∑c∈range n,(U c 0)⁻¹*(∑p∈range n,band b U c p*x p)*(∑p∈range n,band b U c p*y p) := by
  let A p q := ∑c∈range n,band b U c p*band b U c q/U c 0
  have a (p q) (hp:p<n) (l:p ≤ q) : A p q=e p q := by
    by_cases k:p+b<q
    --> k : p + b < q
    · rw [he p q (.inr k)];refine sum_eq_zero fun c _=>?_
      --> c : ℕ;  x✝ : c ∈ range n  ⊢ band b U c p * band b U c q / U c 0 = 0
      unfold band;/-> ⊢ ((if c ≤ p ∧ p ≤ c + b then U c (p - c) else 0) * if c ≤ q ∧ q ≤ c + b then U c (q - c) else 0) / U c 0 = 0 -/ split_ifs <;> first | omega | simp
    --> k : ¬p + b < q
    obtain ⟨j,rfl⟩ := Nat.exists_eq_add_of_le l
    --> j : ℕ;  l : p ≤ p + j;  k : ¬p + b < p + j  ⊢ A p (p + j) = e p (p + j)
    trans ∑t∈range (min p (b-j)+1),U (p-t) t*U (p-t) (t+j)/U (p-t) 0
    --> ⊢ A p (p + j) = ∑ t ∈ range (min p (b - j) + 1), U (p - t) t * U (p - t) (t + j) / U (p - t) 0
    · unfold A
      --> ⊢ ∑ c ∈ range n, band b U c p * band b U c (p + j) / U c 0 = …
      rw [←sum_filter_of_ne (p:=fun c=>c ≤ p∧p+j ≤ c+b) (fun c _=>by unfold band;/-> c : ℕ;  x✝ : c ∈ range n  ⊢ ((if c ≤ p ∧ p ≤ c + b then U c (p - c) else 0) * if c ≤ p + j ∧ p + j ≤ c + b then U c (p + j - c) else 0) / U c 0 ≠ 0 → c ≤ p ∧ p + j ≤ c + b -/ split_ifs <;> first | (intro;omega) | simp)]
      --> ⊢ ∑ x ∈ range n with x ≤ p ∧ p + j ≤ x + b, band b U x p * band b U x (p + j) / U x 0 = …
      refine sum_nbij' (p-·) (p-·) ?_ ?_ ?_ ?_ ?_ <;> simp only [mem_filter,mem_range] <;> intro c h
      --> c : ℕ;  h : c < n ∧ c ≤ p ∧ p + j ≤ c + b  ⊢ p - c < min p (b - j) + 1
      any_goals omega
      --> c : ℕ;  h : c < n ∧ c ≤ p ∧ p + j ≤ c + b
      --> ⊢ band b U c p * band b U c (p + j) / U c 0 = U (p - (p - c)) (p - c) * U (p - (p - c)) (p - c + j) / U (p - (p - c)) 0
      rw [band,band,if_pos (by omega),if_pos (by omega),show p-(p-c)=c by omega,show p+j-c=p-c+j by omega]
    --> ⊢ ∑ t ∈ range (min p (b - j) + 1), U (p - t) t * U (p - t) (t + j) / U (p - t) 0 = e p (p + j)
    rw [sum_range_succ']
    --> ⊢ ∑ k ∈ range (min p (b - j)), U (p - (k + 1)) (k + 1) * U (p - (k + 1)) (k + 1 + j) / U (p - (k + 1)) 0 + U (p - 0) 0 * U (p - 0) (0 + j) / U (p - 0) 0 = e p (p + j)
    rw [Nat.sub_zero,zero_add]
    --> ⊢ … + U p 0 * U p j / U p 0 = e p (p + j)
    rw [mul_div_cancel_left₀ _ (h0 p hp),h p j];simp only [Nat.sub_sub,Nat.add_comm 1];/-> ⊢ … + (e p (p + j) - ∑ k ∈ range (min p (b - j)), U (p - (k + 1)) (k + 1) * U (p - (k + 1)) (k + 1 + j) / U (p - (k + 1)) 0) = e p (p + j) -/ ring
  have s (p q) : A p q=A q p := by simp only [A,mul_comm]
  trans ∑p∈range n,∑q∈range n,(e p q+e q p-if q=p then e p p else 0)*(x p*y q)
  --> ⊢ BF n e x y = ∑ p ∈ range n, ∑ q ∈ range n, (e p q + e q p - if q = p then e p p else 0) * (x p * y q)
  · simp only [BF,mul_add,add_mul,sub_mul,sum_add_distrib,sum_sub_distrib]
    --> ⊢ ∑ x_1 ∈ range n, ∑ x_2 ∈ range n, e x_1 x_2 * (x x_1 * y x_2) + ∑ x_1 ∈ range n, ∑ x_2 ∈ range n, e x_1 x_2 * (x x_2 * y x_1) - ∑ x_1 ∈ range n, e x_1 x_1 * (x x_1 * y x_1) = ∑ x_1 ∈ range n, ∑ x_2 ∈ range n, e x_1 x_2 * (x x_1 * y x_2) + ∑ x_1 ∈ range n, ∑ x_2 ∈ range n, e x_2 x_1 * (x x_1 * y x_2) - ∑ x_1 ∈ range n, ∑ x_2 ∈ range n, (if x_2 = x_1 then e x_1 x_1 else 0) * (x x_1 * y x_2)
    congr 1
    --> ⊢ ∑ x_1 ∈ range n, ∑ x_2 ∈ range n, e x_1 x_2 * (x x_1 * y x_2) + ∑ x_1 ∈ range n, ∑ x_2 ∈ range n, e x_1 x_2 * (x x_2 * y x_1) = ∑ x_1 ∈ range n, ∑ x_2 ∈ range n, e x_1 x_2 * (x x_1 * y x_2) + ∑ x_1 ∈ range n, ∑ x_2 ∈ range n, e x_2 x_1 * (x x_1 * y x_2)
    · congr 1;/-> ⊢ ∑ x_1 ∈ range n, ∑ x_2 ∈ range n, e x_1 x_2 * (x x_2 * y x_1) = ∑ x_1 ∈ range n, ∑ x_2 ∈ range n, e x_2 x_1 * (x x_1 * y x_2) -/ exact sum_comm
    --> ⊢ ∑ x_1 ∈ range n, e x_1 x_1 * (x x_1 * y x_1) = ∑ x_1 ∈ range n, ∑ x_2 ∈ range n, (if x_2 = x_1 then e x_1 x_1 else 0) * (x x_1 * y x_2)
    · exact sum_congr rfl fun p h=>by simp [mem_range.1 h]
  --> ⊢ ∑ p ∈ range n, ∑ q ∈ range n, (e p q + e q p - if q = p then e p p else 0) * (x p * y q) = …
  trans ∑p∈range n,∑q∈range n,A p q*(x p*y q)
  --> ⊢ … = ∑ p ∈ range n, ∑ q ∈ range n, A p q * (x p * y q)
  · refine sum_congr rfl fun p hp=>sum_congr rfl fun q hq=>?_
    --> p : ℕ;  hp : p ∈ range n;  q : ℕ;  hq : q ∈ range n
    --> ⊢ (e p q + e q p - if q = p then e p p else 0) * (x p * y q) = A p q * (x p * y q)
    rw [mem_range] at hp hq
    --> hp : p < n;  hq : q < n
    congr 1
    --> ⊢ (e p q + e q p - if q = p then e p p else 0) = A p q
    rcases lt_trichotomy p q with l|l|l
    --> l : p < q
    · simp [a p q hp l.le,he q p (.inl l),l.ne']
    --> l : p = q
    · subst l;/-> hq : p < n  ⊢ (e p p + e p p - if p = p then e p p else 0) = A p p -/ simp [a p p hp le_rfl]
    --> l : q < p
    · simp [s p q,a q p hq l.le,he p q (.inl l),l.ne]
  --> ⊢ ∑ p ∈ range n, ∑ q ∈ range n, A p q * (x p * y q) = …
  simp only [A,sum_mul,mul_sum]
  --> ⊢ ∑ x_1 ∈ range n, ∑ x_2 ∈ range n, ∑ i ∈ range n, band b U i x_1 * band b U i x_2 / U i 0 * (x x_1 * y x_2) = ∑ x_1 ∈ range n, ∑ x_2 ∈ range n, ∑ i ∈ range n, (U x_1 0)⁻¹ * (band b U x_1 i * x i) * (band b U x_1 x_2 * y x_2)
  rw [sum_comm];conv_rhs => rw [sum_comm]
  --> ⊢ ∑ y_1 ∈ range n, ∑ x_1 ∈ range n, ∑ i ∈ range n, band b U i x_1 * band b U i y_1 / U i 0 * (x x_1 * y y_1) = ∑ y_1 ∈ range n, ∑ x_1 ∈ range n, ∑ i ∈ range n, … * (band b U x_1 y_1 * y y_1)
  sc;rw [sum_comm];sc;sc;/-> x✝⁴ : x✝⁵ ∈ range n;  x✝² : x✝³ ∈ range n;  x✝ : x✝¹ ∈ range n  ⊢ band b U x✝³ x✝¹ * band b U x✝³ x✝⁵ / U x✝³ 0 * (x x✝¹ * y x✝⁵) = (U x✝³ 0)⁻¹ * (band b U x✝³ x✝¹ * x x✝¹) * (band b U x✝³ x✝⁵ * y x✝⁵) -/ ring
lemma stride (n) (f:ℕ→ℝ) : ∑t∈range n,f t=∑a∈range 8,∑t∈range ((n+7-a)/8),f (8*t+a) := by
  rw [sum_sigma'];symm
  --> ⊢ ∑ x ∈ (range 8).sigma fun a => range ((n + 7 - a) / 8), f (8 * x.snd + x.fst) = ∑ t ∈ range n, f t
  refine sum_nbij' (fun p=>8*p.2+p.1) (fun t=>⟨t%8,t/8⟩) ?_ ?_ ?_ ?_ (fun _ _=>rfl)
  --> ⊢ ∀ a ∈ (range 8).sigma fun a => range ((n + 7 - a) / 8), 8 * a.snd + a.fst ∈ range n
  all_goals simp only [mem_sigma,mem_range,Sigma.forall,Sigma.mk.injEq,heq_eq_eq];intros;omega
def QF (k:ℕ) (t:ℝ) (x y:ℕ→ℝ) := ∑c∈range nn,(pot k c+t*ang c)*x c*y c+ED nn 1 (kr k) x y+ED nn nr (kz k) x y
lemma disc (F:Facts) {k m} (hk:k<2) (hm:m<3) (x) : 0 ≤ QF k ((m:ℕ)^2) x x+∑j∈range (cnt k m),(∑c∈range nn,YY k m j c*x c)^2 := by
  obtain ⟨⟨n1,-⟩,-,-,-,-,f1,f2,f3,-,-,-,f4,-⟩ := F
  --> n1 : 1 < nr;  f1 : ∀ k < 2, ∀ m < 3, ∀ c < nn, cnt k m = 0 ∨ 0 < |UU k m c 0|
  --> f2 : ∀ k < 2, ∀ m < 3, cnt k m = 0 ∨ (∑ c ∈ range nn, if UU k m c 0 < 0 then 1 else 0) ≤ cnt k m
  --> f3 : ∀ k < 2, ∀ m < 3, psd (cnt k m) fun i j => -∑ c ∈ range nn, YY k m i c * vec (off k m + j) c - if i = j then 1.000001 else 0
  --> f4 : ∀ k < 2, ∀ m < 3, ∀ c < nn, 0 < cnt k m ∨ 0 < vec (off k m) c ∧ 0 ≤ YY k m 0 c ∧ 0 ≤ kr k c ∧ 0 ≤ kz k c
  have r (c) (h:nn ≤ c+1) : kr k c=0 := if_neg (by omega)
  have z (c) (h:nn ≤ c+nr) : kz k c=0 := if_neg (by omega)
  by_cases c0:cnt k m=0
  --> c0 : cnt k m = 0
  · have P := fun c h=>(f4 k hk m hm c h).resolve_left (by omega)
    --> P : ∀ c < nn, 0 < vec (off k m) c ∧ 0 ≤ YY k m 0 c ∧ 0 ≤ kr k c ∧ 0 ≤ kz k c
    rw [c0,sum_range_zero,add_zero]
    --> ⊢ 0 ≤ QF k (↑m ^ 2) x x
    let v := vec (off k m)
    have A : 0 ≤ QF k (m^2) v fun c=>x c^2/v c := by
      rw [QF,←Y_ed _ _ _ _ _ r,←Y_ed _ _ _ _ _ z,←sum_add_distrib,←sum_add_distrib]
      --> ⊢ 0 ≤ ∑ x_1 ∈ range nn, ((pot k x_1 + ↑m ^ 2 * ang x_1) * v x_1 * (x x_1 ^ 2 / v x_1) + (kr k x_1 * (v x_1 - v (x_1 + 1)) - if 1 ≤ x_1 then kr k (x_1 - 1) * (v (x_1 - 1) - v (x_1 - 1 + 1)) else 0) * (x x_1 ^ 2 / v x_1) + (kz k x_1 * (v x_1 - v (x_1 + nr)) - if nr ≤ x_1 then kz k (x_1 - nr) * (v (x_1 - nr) - v (x_1 - nr + nr)) else 0) * (x x_1 ^ 2 / v x_1))
      refine sum_nonneg fun c h=>?_
      --> c : ℕ;  h : c ∈ range nn
      --> ⊢ 0 ≤ (pot k c + ↑m ^ 2 * ang c) * v c * (x c ^ 2 / v c) + (kr k c * (v c - v (c + 1)) - if 1 ≤ c then kr k (c - 1) * (v (c - 1) - v (c - 1 + 1)) else 0) * (x c ^ 2 / v c) + (kz k c * (v c - v (c + nr)) - if nr ≤ c then kz k (c - nr) * (v (c - nr) - v (c - nr + nr)) else 0) * (x c ^ 2 / v c)
      obtain ⟨a,b,-⟩ := P c (mem_range.1 h)
      --> a : 0 < vec (off k m) c;  b : 0 ≤ YY k m 0 c
      refine (mul_nonneg b (div_nonneg (sq_nonneg (x c)) a.le)).trans_eq ?_
      --> ⊢ YY k m 0 c * (x c ^ 2 / vec (off k m) c) = …
      simp only [YY,or_true,if_true,Nat.add_zero,v];ring
    have B (s) (K:ℕ→ℝ) (h:∀c,nn ≤ c+s→K c=0) (p:∀c<nn,0 ≤ K c) : ED nn s K v (fun c=>x c^2/v c) ≤ ED nn s K x x := by
      refine sum_le_sum fun c _=>?_
      --> c : ℕ;  x✝ : c ∈ range nn
      --> ⊢ K c * (v c - v (c + s)) * ((fun c => x c ^ 2 / v c) c - (fun c => x c ^ 2 / v c) (c + s)) ≤ K c * (x c - x (c + s)) * (x c - x (c + s))
      rcases le_or_gt nn (c+s) with l|l
      --> l : nn ≤ c + s
      · simp [h c l]
      --> l : c + s < nn
      have a : 0<v c := (P c (by omega)).1
      have b : 0<v (c+s) := (P _ l).1
      have := p c (by omega)
      --> this : 0 ≤ K c
      rw [←sub_nonneg]
      --> ⊢ 0 ≤ … - K c * (v c - v (c + s)) * ((fun c => x c ^ 2 / v c) c - (fun c => x c ^ 2 / v c) (c + s))
      exact (show 0 ≤ K c*(x c*v (c+s)-x (c+s)*v c)^2/(v c*v (c+s)) by positivity).trans_eq (by dsimp only;field_simp;/-> ⊢ K c * (x c * v (c + s) - x (c + s) * v c) ^ 2 = K c * (v (c + s) * v c * (x c - x (c + s)) ^ 2 - (v c - v (c + s)) * (x c ^ 2 * v (c + s) - x (c + s) ^ 2 * v c)) -/ ring)
    refine A.trans (add_le_add (add_le_add (sum_le_sum fun c h=>le_of_eq ?_) (B _ _ r fun c h=>(P c h).2.2.1)) (B _ _ z fun c h=>(P c h).2.2.2))
    --> c : ℕ;  h : c ∈ range nn
    --> ⊢ (pot k c + ↑m ^ 2 * ang c) * v c * (fun c => x c ^ 2 / v c) c = (pot k c + ↑m ^ 2 * ang c) * x c * x c
    have a : 0<v c := (P c (mem_range.1 h)).1
    field_simp
  --> c0 : ¬cnt k m = 0
  have e (x y) : QF k (m^2) x y=BF nn (ent k m) x y := by
    unfold ent;rw [BF_add,BF_add];unfold edr edz
    --> ⊢ QF k (↑m ^ 2) x y = BF nn (fun p q => if q = p then pot k p + ↑m ^ 2 * ang p else 0) x y + BF nn (fun p q => (if q = p then kr k p + if 1 ≤ p then kr k (p - 1) else 0 else 0) - if q = p + 1 then kr k p else 0) x y + BF nn (fun p q => (if q = p then kz k p + if nr ≤ p then kz k (p - nr) else 0 else 0) - if q = p + nr then kz k p else 0) x y
    rw [BF_ed _ _ one_pos _ _ _ r,BF_ed _ _ (by omega) _ _ _ z,QF];congr 2
    --> ⊢ ∑ c ∈ range nn, (pot k c + ↑m ^ 2 * ang c) * x c * y c = …
    refine sum_congr rfl fun c h=>?_
    --> c : ℕ;  h : c ∈ range nn
    --> ⊢ … = ∑ q ∈ range nn, … c q * (x c * y q + x q * y c) - (fun p q => if q = p then pot k p + ↑m ^ 2 * ang p else 0) c c * (x c * y c)
    simp [mem_range.1 h];/-> ⊢ … = (pot k c + ↑m ^ 2 * ang c) * (x c * y c + x c * y c) - (pot k c + ↑m ^ 2 * ang c) * (x c * y c) -/ ring
  have L := ldl nn nr (ent k m) (UU k m) (fun p q h=>by simp [ent,edr,edz,show q≠p by omega,show q≠p+1 by omega,show q≠p+nr by omega]) (fun c h=>abs_pos.1 ((f1 k hk m hm c h).resolve_left c0)) (fun c j=>by
    --> c j : ℕ
    --> ⊢ UU k m c j = ent k m c (c + j) - ∑ t ∈ range (min c (nr - j)), UU k m (c - 1 - t) (t + 1) * UU k m (c - 1 - t) (t + 1 + j) / UU k m (c - 1 - t) 0
    rw [UU,VT,if_neg c0,if_pos rfl];split_ifs with h
    --> h : c = 0  ⊢ ent k m c (c + j) - 0 = …
    · simp only [h,Nat.zero_min,range_zero,sum_empty]
    --> h : ¬c = 0
    --> ⊢ ent k m c (c + j) - ∑ a ∈ range 8, ∑ t ∈ range ((min c (nr - j) + 7 - a) / 8), VT k m (c - 1 - (8 * t + a)) 0 (8 * t + a + 1) * VT k m (c - 1 - (8 * t + a)) 1 (8 * t + a + 1 + j) = …
    · have V (c j) : VT k m c 1 j=VT k m c 0 j/VT k m c 0 0 := by rw [VT,if_neg c0,if_neg one_ne_zero]
      rw [stride (min c (nr-j))];/-> ⊢ … = ent k m c (c + j) - ∑ a ∈ range 8, ∑ t ∈ range ((min c (nr - j) + 7 - a) / 8), UU k m (c - 1 - (8 * t + a)) (8 * t + a + 1) * UU k m (c - 1 - (8 * t + a)) (8 * t + a + 1 + j) / UU k m (c - 1 - (8 * t + a)) 0 -/ simp only [V,UU,mul_div_assoc])
  --> L : ∀ (x y : ℕ → ℝ), BF nn (ent k m) x y = ∑ c ∈ range nn, ((UU k m c 0)⁻¹ * ∑ p ∈ range nn, band nr (UU k m) c p * x p) * ∑ p ∈ range nn, band nr (UU k m) c p * y p
  rw [e,L]
  --> ⊢ 0 ≤ ∑ c ∈ range nn, ((UU k m c 0)⁻¹ * ∑ p ∈ range nn, band nr (UU k m) c p * x p) * ∑ p ∈ range nn, band nr (UU k m) c p * x p + …
  refine lehm _ _ _ _ _ _ (fun j=>vec (off k m+j)) ?_ (fun j h y=>?_) (f3 k hk m hm) x
  --> ⊢ #({x ∈ range nn | (UU k m x 0)⁻¹ < 0}) ≤ cnt k m
  · simpa using (f2 k hk m hm).resolve_left c0
  --> j : ℕ;  h : j < cnt k m;  y : ℕ → ℝ
  --> ⊢ ∑ c ∈ range nn, YY k m j c * y c = ∑ i ∈ range nn, ((UU k m i 0)⁻¹ * ∑ c ∈ range nn, band nr (UU k m) i c * vec (off k m + j) c) * ∑ c ∈ range nn, band nr (UU k m) i c * y c
  rw [←L,←e,QF,←Y_ed _ _ _ _ _ r,←Y_ed _ _ _ _ _ z,←sum_add_distrib,←sum_add_distrib]
  sc;simp only [YY,h,true_or,if_true];/-> x✝ : x✝¹ ∈ range nn  ⊢ (long) -/ ring
end
noncomputable section
open MeasureTheory Real
section
variable {a b:ℝ} {f g w:ℝ→ℝ}
lemma iadd (h:Continuous f) (k:Continuous g) : ∫x in a..b,f x+g x=(∫x in a..b,f x)+∫x in a..b,g x := intervalIntegral.integral_add (h.intervalIntegrable _ _) (k.intervalIntegrable _ _)
lemma isub (h:Continuous f) (k:Continuous g) : ∫x in a..b,f x-g x=(∫x in a..b,f x)-∫x in a..b,g x := intervalIntegral.integral_sub (h.intervalIntegrable _ _) (k.intervalIntegrable _ _)
lemma imul (c:ℝ) : ∫x in a..b,c*f x=c*∫x in a..b,f x := intervalIntegral.integral_const_mul _ _
lemma ilin (c:ℝ) : ∫x in a..b,c*x=c*((b^2-a^2)/2) := by rw [imul,integral_id]
lemma icon (c:ℝ) : ∫x in a..b,c=(b-a)*c := by simp
lemma imono (l:a ≤ b) (p:∀x,a ≤ x→x ≤ b→f x ≤ g x) (h:Continuous f:=by fun_prop) (k:Continuous g:=by fun_prop) : ∫x in a..b,f x ≤ ∫x in a..b,g x := intervalIntegral.integral_mono_on l (h.intervalIntegrable _ _) (k.intervalIntegrable _ _) fun x h=>p x h.1 h.2
lemma ftc (d:∀x,HasDerivAt f (g x) x) (k:Continuous g) (a b) : ∫x in a..b,g x=f b-f a := intervalIntegral.integral_eq_sub_of_hasDerivAt (fun x _=>d x) (k.intervalIntegrable _ _)
lemma ics (l:a ≤ b) (h:Continuous f) : (∫x in a..b,f x)^2 ≤ (b-a)*∫x in a..b,f x^2 := by
  rcases l.eq_or_lt with rfl|p
  · simp
  have := imono l (f:=fun x=>2*(b-a)*(∫x in a..b,f x)*f x) (g:=fun x=>(b-a)^2*f x^2+(∫x in a..b,f x)^2) fun x _ _=>by linarith [sq_nonneg ((b-a)*f x-∫x in a..b,f x)]
  rw [iadd (by fun_prop) (by fun_prop),imul,imul,icon] at this
  exact le_of_mul_le_mul_left (by linarith) (sub_pos.2 p)
lemma poin (l:a ≤ b) (d:∀x,HasDerivAt f (g x) x) (k:Continuous g) (cw:Continuous w) (K:ℝ) (K0:0 ≤ K) (w0:∀x,a ≤ x→0 ≤ w x)
    (hw:∀x t,a ≤ x→x ≤ b→(x ≤ t∨(a+b)/2 ≤ t)→w x ≤ K*w t) :
    ∫x in a..b,w x*(f x-f ((a+b)/2))^2 ≤ K*(b-a)^2/8*∫x in a..b,w x*g x^2 := by
  have cf : Continuous f := continuous_iff_continuousAt.2 fun x=>(d x).continuousAt
  have H (x s t u v:ℝ) (h0:a ≤ u) (h1:u ≤ s) (h2:s ≤ t) (h3:t ≤ v) (p:0 ≤ w x) (q:∀y,s ≤ y→w x ≤ K*w y) : w x*(f t-f s)^2 ≤ (K*∫y in u..v,w y*g y^2)*(t-s) := by
    have A := mul_le_mul_of_nonneg_left (ics h2 k) p
    --> A : w x * (∫ (x : ℝ) in s..t, g x) ^ 2 ≤ w x * ((t - s) * ∫ (x : ℝ) in s..t, g x ^ 2)
    rw [ftc d k] at A
    --> A : w x * (f t - f s) ^ 2 ≤ w x * ((t - s) * ∫ (x : ℝ) in s..t, g x ^ 2)
    have B := imono h2 (f:=fun y=>w x*g y^2) (g:=fun y=>K*(w y*g y^2)) fun y h _=>by nlinarith [q y h,sq_nonneg (g y)]
    --> B : ∫ (x_1 : ℝ) in s..t, w x * g x_1 ^ 2 ≤ ∫ (x : ℝ) in s..t, K * (w x * g x ^ 2)
    rw [imul,imul] at B
    --> B : w x * ∫ (x : ℝ) in s..t, g x ^ 2 ≤ K * ∫ (x : ℝ) in s..t, w x * g x ^ 2
    have C : ∫y in s..t,w y*g y^2 ≤ ∫y in u..v,w y*g y^2 := intervalIntegral.integral_mono_interval h1 h2 h3 (ae_restrict_of_forall_mem measurableSet_Ioc fun y h=>mul_nonneg (w0 y (h0.trans h.1.le)) (sq_nonneg _)) (Continuous.intervalIntegrable (by fun_prop) _ _)
    linarith [mul_le_mul_of_nonneg_left (B.trans (mul_le_mul_of_nonneg_left C K0)) (sub_nonneg.2 h2)]
  generalize hp:(a+b)/2=p at *
  --> p : ℝ;  hp : (a + b) / 2 = p;  hw : ∀ (x t : ℝ), a ≤ x → x ≤ b → x ≤ t ∨ p ≤ t → w x ≤ K * w t
  --> ⊢ ∫ (x : ℝ) in a..b, w x * (f x - f p) ^ 2 ≤ K * (b - a) ^ 2 / 8 * ∫ (x : ℝ) in a..b, w x * g x ^ 2
  have l1 : a ≤ p := by linarith
  have l2 : p ≤ b := by linarith
  have A := imono l1 (f:=fun x=>w x*(f x-f p)^2) (g:=fun x=>(K*∫y in a..p,w y*g y^2)*(p-x)) fun x h k=>by linarith [H x x p a p le_rfl h k le_rfl (w0 x h) fun y e=>hw x y h (by linarith) (.inl e)]
  --> A : ∫ (x : ℝ) in a..p, w x * (f x - f p) ^ 2 ≤ ∫ (x : ℝ) in a..p, (K * ∫ (y : ℝ) in a..p, w y * g y ^ 2) * (p - x)
  have B := imono l2 (f:=fun x=>w x*(f x-f p)^2) (g:=fun x=>(K*∫y in p..b,w y*g y^2)*(x-p)) fun x h k=>H x p x p b l1 le_rfl h k (w0 x (by linarith)) fun y e=>hw x y (by linarith) k (.inr e)
  --> B : ∫ (x : ℝ) in p..b, w x * (f x - f p) ^ 2 ≤ ∫ (x : ℝ) in p..b, (K * ∫ (y : ℝ) in p..b, w y * g y ^ 2) * (x - p)
  rw [imul,isub (by fun_prop) (by fun_prop),icon,integral_id] at A B
  --> A : … ≤ … * ((p - a) * p - (p ^ 2 - a ^ 2) / 2);  B : … ≤ … * ((b ^ 2 - p ^ 2) / 2 - (b - p) * p)
  rw [←intervalIntegral.integral_add_adjacent_intervals (b:=p),←intervalIntegral.integral_add_adjacent_intervals (a:=a) (b:=p) (c:=b)]
  --> ⊢ (∫ (x : ℝ) in a..p, w x * (f x - f p) ^ 2) + ∫ (x : ℝ) in p..b, w x * (f x - f p) ^ 2 ≤ K * (b - a) ^ 2 / 8 * ((∫ (x : ℝ) in a..p, w x * g x ^ 2) + ∫ (x : ℝ) in p..b, w x * g x ^ 2)
  · subst hp;linarith
  --> ⊢ IntervalIntegrable (fun x => w x * g x ^ 2) volume a p
  all_goals exact Continuous.intervalIntegrable (by fun_prop) _ _
lemma fluxz (l:a<b) (d:∀x,HasDerivAt f (g x) x) (k:Continuous g) (s t:ℝ) :
    2*t*f b-2*s*f a ≤ (∫x in a..b,g x^2)+2*(t-s)/(b-a)*(∫x in a..b,f x)+(b-a)/2*(s^2+t^2) := by
  have cf : Continuous f := continuous_iff_continuousAt.2 fun x=>(d x).continuousAt
  have p := sub_pos.2 l
  --> p : 0 < b - a
  obtain ⟨u,rfl⟩ : ∃u,t=s+u*(b-a) := ⟨(t-s)/(b-a),by field_simp;/-> ⊢ t = s + (t - s) -/ ring⟩
  --> ⊢ 2 * (s + u * (b - a)) * f b - 2 * s * f a ≤ ((∫ (x : ℝ) in a..b, g x ^ 2) + 2 * (s + u * (b - a) - s) / (b - a) * ∫ (x : ℝ) in a..b, f x) + (b - a) / 2 * (s ^ 2 + (s + u * (b - a)) ^ 2)
  have A := ftc (f:=fun x=>2*(s+u*(x-a))*f x) (fun x=>(((((hasDerivAt_id' x).sub_const a).const_mul u).const_add s).const_mul 2).mul (d x)) (by fun_prop) a b
  --> A : ∫ (x : ℝ) in a..b, 2 * (u * 1) * f x + 2 * (s + u * (x - a)) * g x = 2 * (s + u * (b - a)) * f b - 2 * (s + u * (a - a)) * f a
  have B := A.symm.trans_le (imono l.le (g:=fun x=>g x^2+2*u*f x+(s^2+(2*s*u+u^2*(b-a))*(x-a))) fun x h k=>by
    --> x : ℝ;  h : a ≤ x;  k : x ≤ b
    --> ⊢ 2 * (u * 1) * f x + 2 * (s + u * (x - a)) * g x ≤ g x ^ 2 + 2 * u * f x + (s ^ 2 + (2 * s * u + u ^ 2 * (b - a)) * (x - a))
    linarith [sq_nonneg (g x-(s+u*(x-a))),mul_nonneg (sq_nonneg u) (mul_nonneg (sub_nonneg.2 h) (sub_nonneg.2 k))])
  --> B : 2 * (s + u * (b - a)) * f b - 2 * (s + u * (a - a)) * f a ≤ ∫ (x : ℝ) in a..b, g x ^ 2 + 2 * u * f x + (s ^ 2 + (2 * s * u + u ^ 2 * (b - a)) * (x - a))
  simp (disch:=fun_prop) only [iadd,imul,isub,icon,integral_id] at B
  --> B : … ≤ ((∫ (x : ℝ) in a..b, g x ^ 2) + 2 * u * ∫ (x : ℝ) in a..b, f x) + ((b - a) * s ^ 2 + (2 * s * u + u ^ 2 * (b - a)) * ((b ^ 2 - a ^ 2) / 2 - (b - a) * a))
  rw [show 2*(s+u*(b-a)-s)/(b-a)=2*u by field_simp;ring];/-> ⊢ … ≤ ((∫ (x : ℝ) in a..b, g x ^ 2) + 2 * u * ∫ (x : ℝ) in a..b, f x) + … -/ linarith
lemma amg {r b q g t:ℝ} (r0:0 ≤ r) (b0:0 ≤ b) (h:q^2 ≤ r*b) : 2*q*t*g ≤ r*g^2+b*t^2 := by
  refine abs_le_of_sq_le_sq' ?_ (by positivity) |>.2
  --> ⊢ (2 * q * t * g) ^ 2 ≤ (r * g ^ 2 + b * t ^ 2) ^ 2
  linarith [sq_nonneg (r*g^2-b*t^2),mul_le_mul_of_nonneg_left h (sq_nonneg (t*g))]
lemma fluxr (a0:0 ≤ a) (l:a<b) (d:∀x,HasDerivAt f (g x) x) (k:Continuous g) (s t:ℝ) :
    2*b*t*f b-2*a*s*f a ≤ (∫x in a..b,x*g x^2)+4*(b*t-a*s)/(b^2-a^2)*(∫x in a..b,x*f x)+(b-a)/2*(a*s^2+b*t^2) := by
  have cf : Continuous f := continuous_iff_continuousAt.2 fun x=>(d x).continuousAt
  have p := sub_pos.2 l
  --> p : 0 < b - a
  have b0 : 0<b := by linarith
  obtain ⟨u,hu⟩ : ∃u,u=(b*t-a*s)/((b+a)*(b-a)) := ⟨_,rfl⟩
  have A := ftc (f:=fun x=>2*(a*s+u*(x^2-a^2))*f x) (fun x=>(((((hasDerivAt_pow 2 x).sub_const (a^2)).const_mul u).const_add (a*s)).const_mul 2).mul (d x)) (by fun_prop) a b
  --> A : ∫ (x : ℝ) in a..b, 2 * (u * (↑2 * x ^ (2 - 1))) * f x + 2 * (a * s + u * (x ^ 2 - a ^ 2)) * g x = 2 * (a * s + u * (b ^ 2 - a ^ 2)) * f b - 2 * (a * s + u * (a ^ 2 - a ^ 2)) * f a
  have B := A.symm.trans_le (imono l.le (g:=fun x=>x*g x^2+4*u*(x*f x)+(a*s^2+(b*t^2-a*s^2)/(b-a)*(x-a))) fun x h k=>by
    --> x : ℝ;  h : a ≤ x;  k : x ≤ b
    --> ⊢ 2 * (u * (↑2 * x ^ (2 - 1))) * f x + 2 * (a * s + u * (x ^ 2 - a ^ 2)) * g x ≤ x * g x ^ 2 + 4 * u * (x * f x) + (a * s ^ 2 + (b * t ^ 2 - a * s ^ 2) / (b - a) * (x - a))
    have x0 := a0.trans h
    --> x0 : 0 ≤ x
    have h1 := sub_nonneg.2 h
    --> h1 : 0 ≤ x - a
    have k1 := sub_nonneg.2 k
    --> k1 : 0 ≤ b - x
    have P := amg (q:=b*(x+a)/(b+a)) (g:=g x) (t:=t) x0 b0.le (by
      --> ⊢ (b * (x + a) / (b + a)) ^ 2 ≤ x * b
      rw [div_pow,div_le_iff₀ (by positivity)]
      --> ⊢ (b * (x + a)) ^ 2 ≤ x * b * (b + a) ^ 2
      linarith [mul_nonneg (mul_nonneg b0.le k1) (show 0 ≤ b*x-a^2 by nlinarith)])
    --> P : 2 * (b * (x + a) / (b + a)) * t * g x ≤ x * g x ^ 2 + b * t ^ 2
    have Q := amg (q:=a*(x+b)/(b+a)) (g:=g x) (t:=s) x0 a0 (by
      --> ⊢ (a * (x + b) / (b + a)) ^ 2 ≤ x * a
      rw [div_pow,div_le_iff₀ (by positivity)]
      --> ⊢ (a * (x + b)) ^ 2 ≤ x * a * (b + a) ^ 2
      linarith [mul_nonneg (mul_nonneg a0 h1) (show 0 ≤ b^2-a*x by nlinarith)])
    --> Q : 2 * (a * (x + b) / (b + a)) * s * g x ≤ x * g x ^ 2 + a * s ^ 2
    have R := add_le_add (mul_le_mul_of_nonneg_left P (div_nonneg h1 p.le)) (mul_le_mul_of_nonneg_left Q (div_nonneg k1 p.le))
    --> R : (x - a) / (b - a) * (2 * (b * (x + a) / (b + a)) * t * g x) + (b - x) / (b - a) * (2 * (a * (x + b) / (b + a)) * s * g x) ≤ (x - a) / (b - a) * (x * g x ^ 2 + b * t ^ 2) + (b - x) / (b - a) * (x * g x ^ 2 + a * s ^ 2)
    refine (Eq.trans_le ?_ R).trans_eq ?_ |> (add_le_add_left · (4*u*(x*f x))) |> fun (h:2*(a*s+u*(x^2-a^2))*g x+_ ≤ x*g x^2+(a*s^2+(b*t^2-a*s^2)/(b-a)*(x-a))+_)=>(by norm_num;/-> h : 2 * (a * s + u * (x ^ 2 - a ^ 2)) * g x + 4 * u * (x * f x) ≤ x * g x ^ 2 + (a * s ^ 2 + (b * t ^ 2 - a * s ^ 2) / (b - a) * (x - a)) + 4 * u * (x * f x)  ⊢ 2 * (u * (2 * x)) * f x + … ≤ … -/ linarith)
    --> ⊢ … = (x - a) / (b - a) * (2 * (b * (x + a) / (b + a)) * t * g x) + (b - x) / (b - a) * (2 * (a * (x + b) / (b + a)) * s * g x)
    · rw [hu];field_simp;/-> ⊢ (a * s * (b + a) * (b - a) + (b * t - a * s) * (x ^ 2 - a ^ 2)) * g x = g x * (b * t * (x - a) * (x + a) + a * s * (b - x) * (x + b)) -/ ring
    --> ⊢ (x - a) / (b - a) * (x * g x ^ 2 + b * t ^ 2) + (b - x) / (b - a) * (x * g x ^ 2 + a * s ^ 2) = x * g x ^ 2 + …
    · field_simp;/-> ⊢ (x - a) * (x * g x ^ 2 + b * t ^ 2) + (b - x) * (x * g x ^ 2 + a * s ^ 2) = x * (b - a) * g x ^ 2 + (a * (b - a) * s ^ 2 + (x - a) * (b * t ^ 2 - a * s ^ 2)) -/ ring)
  --> B : 2 * (a * s + u * (b ^ 2 - a ^ 2)) * f b - 2 * (a * s + u * (a ^ 2 - a ^ 2)) * f a ≤ ∫ (x : ℝ) in a..b, x * g x ^ 2 + 4 * u * (x * f x) + (a * s ^ 2 + (b * t ^ 2 - a * s ^ 2) / (b - a) * (x - a))
  simp (disch:=fun_prop) only [iadd,imul,isub,icon,integral_id] at B
  --> B : … ≤ ((∫ (x : ℝ) in a..b, x * g x ^ 2) + 4 * u * ∫ (x : ℝ) in a..b, x * f x) + (a * ((b - a) * s ^ 2) + (b * t ^ 2 - a * s ^ 2) / (b - a) * ((b ^ 2 - a ^ 2) / 2 - (b - a) * a))
  rw [←sub_nonneg] at B ⊢
  --> B : 0 ≤ … - (2 * (a * s + u * (b ^ 2 - a ^ 2)) * f b - 2 * (a * s + u * (a ^ 2 - a ^ 2)) * f a)
  --> ⊢ 0 ≤ … - (2 * b * t * f b - 2 * a * s * f a)
  refine B.trans_eq ?_
  --> ⊢ ((∫ (x : ℝ) in a..b, x * g x ^ 2) + 4 * u * ∫ (x : ℝ) in a..b, x * f x) + (a * ((b - a) * s ^ 2) + (b * t ^ 2 - a * s ^ 2) / (b - a) * ((b ^ 2 - a ^ 2) / 2 - (b - a) * a)) - (2 * (a * s + u * (b ^ 2 - a ^ 2)) * f b - 2 * (a * s + u * (a ^ 2 - a ^ 2)) * f a) = …
  rw [hu,sq_sub_sq b a];field_simp;ring
end
@[fun_prop] lemma cpar {X} [TopologicalSpace X] {f:X→ℝ→ℝ} (h:Continuous fun p:X×ℝ=>f p.1 p.2) (a b:ℝ) : Continuous fun x=>∫t in a..b,f x t := intervalIntegral.continuous_parametric_intervalIntegral_of_continuous' h a b
abbrev C2 (f:ℝ→ℝ→ℝ) := Continuous fun p:ℝ×ℝ=>f p.1 p.2
lemma dpar {f g:ℝ→ℝ→ℝ} (cf:Continuous fun p:ℝ×ℝ=>f p.1 p.2) (cg:Continuous fun p:ℝ×ℝ=>g p.1 p.2) (d:∀x t,HasDerivAt (f · t) (g x t) x) (a b x:ℝ) : HasDerivAt (fun x=>∫t in a..b,f x t) (∫t in a..b,g x t) x := …  -- left out, as it's proved elsewhere
def J (a b c d:ℝ) (f:ℝ→ℝ→ℝ) := ∫r in a..b,r*∫z in c..d,f r z
variable {a b c d:ℝ} {f g h:ℝ→ℝ→ℝ}
lemma Jadd (p:Continuous fun p:ℝ×ℝ=>f p.1 p.2) (q:Continuous fun p:ℝ×ℝ=>g p.1 p.2) : J a b c d (fun r z=>f r z+g r z)=J a b c d f+J a b c d g := by
  simp (disch:=fun_prop) only [J,iadd,mul_add]
lemma Jmul (k:ℝ) : J a b c d (fun r z=>k*f r z)=k*J a b c d f := by
  simp only [J,imul,mul_left_comm _ k]
lemma Jcon (k:ℝ) : J a b c d (fun _ _=>k)=(b^2-a^2)/2*(d-c)*k := by
  simp [J];/-> ⊢ (b ^ 2 - a ^ 2) / 2 * ((d - c) * k) = (b ^ 2 - a ^ 2) / 2 * (d - c) * k -/ ring
lemma Jmono (a0:0 ≤ a) (l:a<b) (m:c<d) (H:∀ r z,a ≤ r→ r ≤ b→c ≤ z→z ≤ d→f r z ≤ g r z) (p:Continuous fun p:ℝ×ℝ=>f p.1 p.2:=by fun_prop) (q:Continuous fun p:ℝ×ℝ=>g p.1 p.2:=by fun_prop) : J a b c d f ≤ J a b c d g :=
  imono l.le fun r h k=>mul_le_mul_of_nonneg_left (imono m.le fun z=>H r z h k) (a0.trans h)
lemma Jswap (l:a<b) (m:c<d) (p:Continuous fun p:ℝ×ℝ=>f p.1 p.2) : ∫z in c..d,∫r in a..b,r*f r z=J a b c d f := by
  simp only [J,←imul]
  --> ⊢ ∫ (z : ℝ) in c..d, ∫ (r : ℝ) in a..b, r * f r z = ∫ (r : ℝ) in a..b, ∫ (x : ℝ) in c..d, r * f r x
  simp only [intervalIntegral.integral_of_le l.le,intervalIntegral.integral_of_le m.le]
  --> ⊢ ∫ (z : ℝ) in Set.Ioc c d, ∫ (r : ℝ) in Set.Ioc a b, r * f r z ∂volume ∂volume = ∫ (r : ℝ) in Set.Ioc a b, ∫ (x : ℝ) in Set.Ioc c d, r * f r x ∂volume ∂volume
  apply integral_integral_swap
  --> ⊢ Integrable (Function.uncurry fun x y => y * f y x) ((volume.restrict (Set.Ioc c d)).prod (volume.restrict (Set.Ioc a b)))
  rw [Measure.prod_restrict]
  --> ⊢ Integrable … ((volume.prod volume).restrict (Set.Ioc c d ×ˢ Set.Ioc a b))
  exact (ContinuousOn.integrableOn_compact (isCompact_Icc.prod isCompact_Icc) (Continuous.continuousOn (by unfold Function.uncurry;fun_prop))).mono_set (Set.prod_mono Set.Ioc_subset_Icc_self Set.Ioc_subset_Icc_self)
lemma Jr (a0:0 ≤ a) (l:a<b) (m:c<d) (cf:Continuous fun p:ℝ×ℝ=>f p.1 p.2) (cg:Continuous fun p:ℝ×ℝ=>g p.1 p.2) (D:∀z r,HasDerivAt (f · z) (g r z) r) (μ:ℝ) (e:J a b c d f=(b^2-a^2)/2*(d-c)*μ) :
    (d-c)/(b-a)*(a*(μ-(∫z in c..d,f a z)/(d-c))^2+b*(μ-(∫z in c..d,f b z)/(d-c))^2) ≤ J a b c d (fun r z=>g r z^2)/2 := by
  have p := sub_pos.2 l
  --> p : 0 < b - a
  have q := sub_pos.2 m
  --> q : 0 < d - c
  have u : 0<b^2-a^2 := by nlinarith
  have H (s t) := imono m.le fun z _ _=>fluxr a0 l (D z) (by fun_prop) s t
  --> H : ∀ (s t : ℝ), ∫ (x : ℝ) in c..d, 2 * b * t * f b x - 2 * a * s * f a x ≤ ∫ (x : ℝ) in c..d, ((∫ (x_1 : ℝ) in a..b, x_1 * g x_1 x ^ 2) + 4 * (b * t - a * s) / (b ^ 2 - a ^ 2) * ∫ (x_1 : ℝ) in a..b, x_1 * f x_1 x) + (b - a) / 2 * (a * s ^ 2 + b * t ^ 2)
  simp (disch:=fun_prop) only [iadd,isub,icon,imul,Jswap l m] at H
  --> H : ∀ (s t : ℝ), (2 * b * t * ∫ (x : ℝ) in c..d, f b x) - 2 * a * s * ∫ (x : ℝ) in c..d, f a x ≤ (J a b c d fun r z => g r z ^ 2) + … * J a b c d f + (d - c) * ((b - a) / 2 * (a * s ^ 2 + b * t ^ 2))
  have B := H (2/(b-a)*(μ-(∫z in c..d,f a z)/(d-c))) (-2/(b-a)*(μ-(∫z in c..d,f b z)/(d-c)))
  rw [e] at B
  rw [le_div_iff₀ two_pos];rw [←sub_nonneg] at B ⊢
  --> ⊢ 0 ≤ (J a b c d fun r z => g r z ^ 2) - … * 2
  refine B.trans_eq ?_;field_simp;ring
lemma Jz (a0:0 ≤ a) (l:a<b) (m:c<d) (cf:Continuous fun p:ℝ×ℝ=>f p.1 p.2) (cg:Continuous fun p:ℝ×ℝ=>g p.1 p.2) (D:∀ r z,HasDerivAt (f r) (g r z) z) (μ:ℝ) (e:J a b c d f=(b^2-a^2)/2*(d-c)*μ) :
    (b^2-a^2)/2/(d-c)*((μ-(∫r in a..b,r*f r c)/((b^2-a^2)/2))^2+(μ-(∫r in a..b,r*f r d)/((b^2-a^2)/2))^2) ≤ J a b c d (fun r z=>g r z^2)/2 := by
  have q := sub_pos.2 m
  --> q : 0 < d - c
  have u : 0<b^2-a^2 := by nlinarith
  have H (s t:ℝ) := imono l.le (f:=fun r=>2*t*(r*f r d)-2*s*(r*f r c)) (g:=fun r=>r*(∫z in c..d,g r z^2)+2*(t-s)/(d-c)*(r*∫z in c..d,f r z)+(d-c)/2*(s^2+t^2)*r) fun r h _=>by linarith [mul_le_mul_of_nonneg_left (fluxz m (D r) (by fun_prop) s t) (a0.trans h)]
  --> H : ∀ (s t : ℝ), ∫ (x : ℝ) in a..b, 2 * t * (x * f x d) - 2 * s * (x * f x c) ≤ ∫ (x : ℝ) in a..b, (x * ∫ (z : ℝ) in c..d, g x z ^ 2) + 2 * (t - s) / (d - c) * (x * ∫ (z : ℝ) in c..d, f x z) + (d - c) / 2 * (s ^ 2 + t ^ 2) * x
  simp (disch:=first | fun_prop | exact continuous_const_mul _) only [iadd,isub,imul,integral_id,ilin] at H
  --> H : ∀ (s t : ℝ), (2 * t * ∫ (x : ℝ) in a..b, x * f x d) - 2 * s * ∫ (x : ℝ) in a..b, x * f x c ≤ ((∫ (x : ℝ) in a..b, x * ∫ (z : ℝ) in c..d, g x z ^ 2) + 2 * (t - s) / (d - c) * ∫ (x : ℝ) in a..b, x * ∫ (z : ℝ) in c..d, f x z) + (d - c) / 2 * (s ^ 2 + t ^ 2) * ((b ^ 2 - a ^ 2) / 2)
  have B := H (2/(d-c)*(μ-(∫r in a..b,r*f r c)/((b^2-a^2)/2))) (-2/(d-c)*(μ-(∫r in a..b,r*f r d)/((b^2-a^2)/2)))
  unfold J at *
  --> e : ∫ (r : ℝ) in a..b, r * ∫ (z : ℝ) in c..d, f r z = (b ^ 2 - a ^ 2) / 2 * (d - c) * μ
  --> ⊢ … ≤ (∫ (r : ℝ) in a..b, r * ∫ (z : ℝ) in c..d, (fun r z => g r z ^ 2) r z) / 2
  rw [e] at B
  rw [le_div_iff₀ two_pos];rw [←sub_nonneg] at B ⊢
  --> ⊢ 0 ≤ … - (b ^ 2 - a ^ 2) / 2 / (d - c) * ((μ - (∫ (r : ℝ) in a..b, r * f r c) / ((b ^ 2 - a ^ 2) / 2)) ^ 2 + (μ - (∫ (r : ℝ) in a..b, r * f r d) / ((b ^ 2 - a ^ 2) / 2)) ^ 2) * 2
  refine B.trans_eq ?_;field_simp;ring
lemma Jvar (a0:0 ≤ a) (l:a<b) (m:c<d) (cf:Continuous fun p:ℝ×ℝ=>f p.1 p.2) (cg:Continuous fun p:ℝ×ℝ=>g p.1 p.2) (ch:Continuous fun p:ℝ×ℝ=>h p.1 p.2) (D:∀z r,HasDerivAt (f · z) (g r z) r) (E:∀ r z,HasDerivAt (f r) (h r z) z) (μ:ℝ) (e:J a b c d f=(b^2-a^2)/2*(d-c)*μ) :
    J a b c d (fun r z=>f r z^2)-(b^2-a^2)/2*(d-c)*μ^2 ≤ b/(a+b)*(b-a)^2/4*J a b c d (fun r z=>g r z^2)+(d-c)^2/8*J a b c d (fun r z=>h r z^2) := by
  have q := sub_pos.2 m
  --> q : 0 < d - c
  have b0 : 0<b := by linarith
  have u : 0<b^2-a^2 := by nlinarith
  have A := imono m.le fun z _ _=>poin (w:=fun x=>x) l.le (D z) (by fun_prop) (by fun_prop) (2*(b/(a+b))) (by positivity) (fun x h=>a0.trans h) fun x t h k o=>by
    --> ch : Continuous fun p => h✝ p.1 p.2;  E : ∀ (r z : ℝ), HasDerivAt (f r) (h✝ r z) z;  z : ℝ
    --> x✝¹ : c ≤ z;  x✝ : z ≤ d;  x t : ℝ;  h : a ≤ x;  k : x ≤ b;  o : x ≤ t ∨ (a + b) / 2 ≤ t
    --> ⊢ x ≤ 2 * (b / (a + b)) * t
    rw [←mul_div_assoc,div_mul_eq_mul_div,le_div_iff₀ (by positivity)];/-> ⊢ x * (a + b) ≤ 2 * b * t -/ rcases o with o|o <;> nlinarith
  --> A : ∫ (x : ℝ) in c..d, ∫ (x_1 : ℝ) in a..b, x_1 * (f x_1 x - f ((a + b) / 2) x) ^ 2 ≤ ∫ (x : ℝ) in c..d, 2 * (b / (a + b)) * (b - a) ^ 2 / 8 * ∫ (x_1 : ℝ) in a..b, x_1 * g x_1 x ^ 2
  simp (disch:=fun_prop) only [imul,Jswap l m] at A
  --> A : (J a b c d fun r z => (f r z - f ((a + b) / 2) z) ^ 2) ≤ 2 * (b / (a + b)) * (b - a) ^ 2 / 8 * J a b c d fun r z => g r z ^ 2
  generalize (a+b)/2=p at A
  --> p : ℝ;  A : (J a b c d fun r z => (f r z - f p z) ^ 2) ≤ …
  obtain ⟨k,hk⟩ : ∃k,∫z in c..d,f p z=(d-c)*k := ⟨_,(mul_div_cancel₀ _ q.ne').symm⟩
  have B := imono l.le (f:=fun r=>r*(∫z in c..d,f r z^2)-2*k*(r*∫z in c..d,f r z)+(d-c)*k^2*r) (g:=fun r=>(d-c)^2/8*(r*∫z in c..d,h r z^2)+r*∫z in c..d,(f r z-f p z)^2) fun r hr _=>by
    --> r : ℝ;  hr : a ≤ r;  x✝ : r ≤ b
    --> ⊢ (r * ∫ (z : ℝ) in c..d, f r z ^ 2) - 2 * k * (r * ∫ (z : ℝ) in c..d, f r z) + (d - c) * k ^ 2 * r ≤ (d - c) ^ 2 / 8 * (r * ∫ (z : ℝ) in c..d, h r z ^ 2) + r * ∫ (z : ℝ) in c..d, (f r z - f p z) ^ 2
    have P := poin (w:=fun _=>1) m.le (E r) (by fun_prop) (by fun_prop) 1 zero_le_one (by simp) (by simp)
    --> P : ∫ (x : ℝ) in c..d, 1 * (f r x - f r ((c + d) / 2)) ^ 2 ≤ 1 * (d - c) ^ 2 / 8 * ∫ (x : ℝ) in c..d, 1 * h r x ^ 2
    have Q := ics (f:=fun z=>f r z-f p z) m.le (by fun_prop)
    --> Q : (∫ (x : ℝ) in c..d, f r x - f p x) ^ 2 ≤ (d - c) * ∫ (x : ℝ) in c..d, (f r x - f p x) ^ 2
    rw [isub (by fun_prop) (by fun_prop),hk] at Q
    --> Q : ((∫ (x : ℝ) in c..d, f r x) - (d - c) * k) ^ 2 ≤ (d - c) * ∫ (x : ℝ) in c..d, (f r x - f p x) ^ 2
    generalize f r ((c+d)/2)=t at P
    --> t : ℝ
    --> P : ∫ (x : ℝ) in c..d, 1 * (f r x - t) ^ 2 ≤ 1 * (d - c) ^ 2 / 8 * ∫ (x : ℝ) in c..d, 1 * h r x ^ 2
    simp (disch:=fun_prop) only [one_mul,show ∀x:ℝ,(x-t)^2=x^2-2*t*x+t^2 by intro;ring,iadd,isub,imul,icon] at P
    --> P : ((∫ (x : ℝ) in c..d, f r x ^ 2) - 2 * t * ∫ (x : ℝ) in c..d, f r x) + (d - c) * t ^ 2 ≤ (d - c) ^ 2 / 8 * ∫ (x : ℝ) in c..d, h r x ^ 2
    have : (∫z in c..d,f r z^2)-2*k*(∫z in c..d,f r z)+(d-c)*k^2 ≤ (d-c)^2/8*(∫z in c..d,h r z^2)+∫z in c..d,(f r z-f p z)^2 :=
      le_of_mul_le_mul_left (by linarith [mul_le_mul_of_nonneg_left P q.le,sq_nonneg ((∫z in c..d,f r z)-(d-c)*t)]) q
    linarith [mul_le_mul_of_nonneg_left this (a0.trans hr)]
  --> B : ∫ (x : ℝ) in a..b, (x * ∫ (z : ℝ) in c..d, f x z ^ 2) - 2 * k * (x * ∫ (z : ℝ) in c..d, f x z) + (d - c) * k ^ 2 * x ≤ ∫ (x : ℝ) in a..b, (d - c) ^ 2 / 8 * (x * ∫ (z : ℝ) in c..d, h x z ^ 2) + x * ∫ (z : ℝ) in c..d, (f x z - f p z) ^ 2
  simp (disch:=first | fun_prop | exact continuous_const_mul _) only [iadd,isub,imul,integral_id,ilin] at B
  --> B : ((∫ (x : ℝ) in a..b, x * ∫ (z : ℝ) in c..d, f x z ^ 2) - 2 * k * ∫ (x : ℝ) in a..b, x * ∫ (z : ℝ) in c..d, f x z) + (d - c) * k ^ 2 * ((b ^ 2 - a ^ 2) / 2) ≤ ((d - c) ^ 2 / 8 * ∫ (x : ℝ) in a..b, x * ∫ (z : ℝ) in c..d, h x z ^ 2) + ∫ (x : ℝ) in a..b, …
  unfold J at *
  --> e : ∫ (r : ℝ) in a..b, r * ∫ (z : ℝ) in c..d, f r z = (b ^ 2 - a ^ 2) / 2 * (d - c) * μ
  --> A : ∫ (r : ℝ) in a..b, r * ∫ (z : ℝ) in c..d, (fun r z => (f r z - f p z) ^ 2) r z ≤ 2 * (b / (a + b)) * (b - a) ^ 2 / 8 * ∫ (r : ℝ) in a..b, r * ∫ (z : ℝ) in c..d, (fun r z => g r z ^ 2) r z
  --> ⊢ (∫ (r : ℝ) in a..b, r * ∫ (z : ℝ) in c..d, (fun r z => f r z ^ 2) r z) - … ≤ (b / (a + b) * (b - a) ^ 2 / 4 * ∫ (r : ℝ) in a..b, r * ∫ (z : ℝ) in c..d, (fun r z => g r z ^ 2) r z) + (d - c) ^ 2 / 8 * ∫ (r : ℝ) in a..b, r * ∫ (z : ℝ) in c..d, (fun r z => h r z ^ 2) r z
  rw [e] at B
  --> B : … - 2 * k * ((b ^ 2 - a ^ 2) / 2 * (d - c) * μ) + … ≤ …
  linarith [mul_nonneg (mul_pos u q).le (sq_nonneg (k-μ))]
def LL (a b c d B C r z:ℝ) := B*(r^2-(a^2+b^2)/2)+C*(z-(c+d)/2)
@[fun_prop] lemma cLL (a b c d B C:ℝ) : Continuous fun p:ℝ×ℝ=>LL a b c d B C p.1 p.2 := by unfold LL;/-> ⊢ Continuous fun p => B * (p.1 ^ 2 - (a ^ 2 + b ^ 2) / 2) + C * (p.2 - (c + d) / 2) -/ fun_prop
lemma Jmom (u v:ℝ) (i j:ℕ) : J a b c d (fun r z=>(r^2-u)^i*(z-v)^j)=((b^2-u)^(i+1)-(a^2-u)^(i+1))/(2*(i+1))*(((d-v)^(j+1)-(c-v)^(j+1))/(j+1)) := by
  simp only [J,imul,←mul_assoc,intervalIntegral.integral_mul_const]
  --> ⊢ (∫ (x : ℝ) in a..b, x * (x ^ 2 - u) ^ i) * ∫ (x : ℝ) in c..d, (x - v) ^ j = …
  rw [intervalIntegral.integral_comp_sub_right (fun z=>z^j),integral_pow,ftc (f:=fun r=>(r^2-u)^(i+1)/(2*(i+1))) (g:=fun r=>r*(r^2-u)^i) _ (by fun_prop)]
  --> ⊢ ((b ^ 2 - u) ^ (i + 1) / (2 * (↑i + 1)) - (a ^ 2 - u) ^ (i + 1) / (2 * (↑i + 1))) * … = ((b ^ 2 - u) ^ (i + 1) - (a ^ 2 - u) ^ (i + 1)) / (2 * (↑i + 1)) * (((d - v) ^ (j + 1) - (c - v) ^ (j + 1)) / (↑j + 1))
  · ring
  --> ⊢ ∀ (x : ℝ), HasDerivAt (fun r => (r ^ 2 - u) ^ (i + 1) / (2 * (↑i + 1))) (x * (x ^ 2 - u) ^ i) x
  exact fun r=>((((hasDerivAt_pow 2 r).sub_const u).pow (i+1)).div_const _).congr_deriv (by simp;/-> r : ℝ  ⊢ (↑i + 1) * (r ^ 2 - u) ^ i * (2 * r) / (2 * (↑i + 1)) = r * (r ^ 2 - u) ^ i -/ field_simp)
lemma JL1 (B C) : J a b c d (LL a b c d B C)=0 := by
  rw [show LL a b c d B C=fun r z=>B*((r^2-(a^2+b^2)/2)^1*(z-(c+d)/2)^0)+C*((r^2-(a^2+b^2)/2)^0*(z-(c+d)/2)^1) by ext;/-> ⊢ LL a b c d B C x✝¹ x✝ = B * ((x✝¹ ^ 2 - (a ^ 2 + b ^ 2) / 2) ^ 1 * (x✝ - (c + d) / 2) ^ 0) + C * ((x✝¹ ^ 2 - (a ^ 2 + b ^ 2) / 2) ^ 0 * (x✝ - (c + d) / 2) ^ 1) -/ simp [LL]]
  --> ⊢ (J a b c d fun r z => B * ((r ^ 2 - (a ^ 2 + b ^ 2) / 2) ^ 1 * (z - (c + d) / 2) ^ 0) + C * ((r ^ 2 - (a ^ 2 + b ^ 2) / 2) ^ 0 * (z - (c + d) / 2) ^ 1)) = 0
  simp (disch:=fun_prop) only [Jadd,Jmul,Jmom];push_cast;/-> ⊢ B * (((b ^ 2 - (a ^ 2 + b ^ 2) / 2) ^ 2 - (a ^ 2 - (a ^ 2 + b ^ 2) / 2) ^ 2) / (2 * (1 + 1)) * (((d - (c + d) / 2) ^ 1 - (c - (c + d) / 2) ^ 1) / (0 + 1))) + C * (((b ^ 2 - (a ^ 2 + b ^ 2) / 2) ^ 1 - (a ^ 2 - (a ^ 2 + b ^ 2) / 2) ^ 1) / (2 * (0 + 1)) * (((d - (c + d) / 2) ^ 2 - (c - (c + d) / 2) ^ 2) / (1 + 1))) = 0 -/ ring
lemma JL2 (B C) : J a b c d (fun r z=>LL a b c d B C r z^2)=(b^2-a^2)/2*(d-c)*((B^2*(b^2-a^2)^2+C^2*(d-c)^2)/12) := by
  rw [show (fun r z=>LL a b c d B C r z^2)=fun r z=>B^2*((r^2-(a^2+b^2)/2)^2*(z-(c+d)/2)^0)+C^2*((r^2-(a^2+b^2)/2)^0*(z-(c+d)/2)^2)+2*B*C*((r^2-(a^2+b^2)/2)^1*(z-(c+d)/2)^1) by ext;unfold LL;/-> ⊢ (B * (x✝¹ ^ 2 - (a ^ 2 + b ^ 2) / 2) + C * (x✝ - (c + d) / 2)) ^ 2 = B ^ 2 * ((x✝¹ ^ 2 - (a ^ 2 + b ^ 2) / 2) ^ 2 * (x✝ - (c + d) / 2) ^ 0) + C ^ 2 * ((x✝¹ ^ 2 - (a ^ 2 + b ^ 2) / 2) ^ 0 * (x✝ - (c + d) / 2) ^ 2) + 2 * B * C * ((x✝¹ ^ 2 - (a ^ 2 + b ^ 2) / 2) ^ 1 * (x✝ - (c + d) / 2) ^ 1) -/ ring]
  --> ⊢ (J a b c d fun r z => B ^ 2 * ((r ^ 2 - (a ^ 2 + b ^ 2) / 2) ^ 2 * (z - (c + d) / 2) ^ 0) + C ^ 2 * ((r ^ 2 - (a ^ 2 + b ^ 2) / 2) ^ 0 * (z - (c + d) / 2) ^ 2) + 2 * B * C * ((r ^ 2 - (a ^ 2 + b ^ 2) / 2) ^ 1 * (z - (c + d) / 2) ^ 1)) = …
  simp (disch:=fun_prop) only [Jadd,Jmul,Jmom];push_cast;ring
lemma Jpot (a0:0 ≤ a) (l:a<b) (m:c<d) (cf:Continuous fun p:ℝ×ℝ=>f p.1 p.2) (μ:ℝ) (e:J a b c d f=(b^2-a^2)/2*(d-c)*μ) (A B C γ κ:ℝ) (g0:0<γ) (hk:γ+(|B| *((b^2-a^2)/2)+|C| *((d-c)/2))-A ≤ κ) :
    (b^2-a^2)/2*(d-c)*(A-(B^2*(b^2-a^2)^2+C^2*(d-c)^2)/12/γ)*μ^2 ≤ J a b c d (fun r z=>(A+LL a b c d B C r z)*f r z^2)+κ*(J a b c d (fun r z=>f r z^2)-(b^2-a^2)/2*(d-c)*μ^2) := by
  have H := Jmono a0 l m (f:=fun r z=>2*(A+κ)*μ*f r z+μ^2*LL a b c d B C r z) (g:=fun r z=>(A+LL a b c d B C r z)*f r z^2+κ*f r z^2+μ^2/γ*LL a b c d B C r z^2+(A+κ)*μ^2) (fun r z h1 h2 h3 h4=>by
    --> r z : ℝ;  h1 : a ≤ r;  h2 : r ≤ b;  h3 : c ≤ z;  h4 : z ≤ d
    --> ⊢ 2 * (A + κ) * μ * f r z + μ ^ 2 * LL a b c d B C r z ≤ … + κ * f r z ^ 2 + μ ^ 2 / γ * LL a b c d B C r z ^ 2 + (A + κ) * μ ^ 2
    have : |LL a b c d B C r z| ≤ |B| *((b^2-a^2)/2)+|C| *((d-c)/2) := by
      refine (abs_add_le _ _).trans ?_
      --> ⊢ |B * (r ^ 2 - (a ^ 2 + b ^ 2) / 2)| + |C * (z - (c + d) / 2)| ≤ …
      rw [abs_mul,abs_mul];/-> ⊢ |B| * |r ^ 2 - (a ^ 2 + b ^ 2) / 2| + |C| * |z - (c + d) / 2| ≤ … -/ gcongr <;> rw [abs_le] <;> constructor <;> nlinarith
    generalize LL a b c d B C r z=L at *
    --> L : ℝ;  this : |L| ≤ |B| * ((b ^ 2 - a ^ 2) / 2) + |C| * ((d - c) / 2)
    --> ⊢ 2 * (A + κ) * μ * f r z + μ ^ 2 * L ≤ (A + L) * f r z ^ 2 + κ * f r z ^ 2 + μ ^ 2 / γ * L ^ 2 + (A + κ) * μ ^ 2
    have P : 0 ≤ A+L+κ-γ := by linarith [neg_abs_le L]
    have Q : 0 ≤ γ*(f r z-μ)^2+2*L*μ*(f r z-μ)+μ^2/γ*L^2 := (show 0 ≤ (γ*(f r z-μ)+L*μ)^2/γ by positivity).trans_eq (by field_simp;/-> ⊢ (γ * (f r z - μ) + μ * L) ^ 2 = γ * (f r z - μ) * (γ * (f r z - μ) + μ * L * 2) + μ ^ 2 * L ^ 2 -/ ring)
    linarith [mul_nonneg P (sq_nonneg (f r z-μ))]) (by unfold LL;fun_prop) (by unfold LL;/-> ⊢ Continuous fun p => (A + (B * (p.1 ^ 2 - (a ^ 2 + b ^ 2) / 2) + C * (p.2 - (c + d) / 2))) * f p.1 p.2 ^ 2 + κ * f p.1 p.2 ^ 2 + μ ^ 2 / γ * (B * (p.1 ^ 2 - (a ^ 2 + b ^ 2) / 2) + C * (p.2 - (c + d) / 2)) ^ 2 + (A + κ) * μ ^ 2 -/ fun_prop)
  --> H : (J a b c d fun r z => 2 * (A + κ) * μ * f r z + μ ^ 2 * LL a b c d B C r z) ≤ J a b c d fun r z => (A + LL a b c d B C r z) * f r z ^ 2 + κ * f r z ^ 2 + μ ^ 2 / γ * LL a b c d B C r z ^ 2 + (A + κ) * μ ^ 2
  rw [Jadd,Jadd,Jadd,Jadd,Jcon] at H
  --> H : ((J a b c d fun r z => 2 * (A + κ) * μ * f r z) + J a b c d fun r z => μ ^ 2 * LL a b c d B C r z) ≤ (((J a b c d fun r z => …) + J a b c d fun r z => κ * f r z ^ 2) + J a b c d fun r z => μ ^ 2 / γ * LL a b c d B C r z ^ 2) + (b ^ 2 - a ^ 2) / 2 * (d - c) * ((A + κ) * μ ^ 2)
  · simp only [Jmul,JL1,JL2,e] at H
    --> H : 2 * (A + κ) * μ * ((b ^ 2 - a ^ 2) / 2 * (d - c) * μ) + μ ^ 2 * 0 ≤ (… + κ * J a b c d fun r z => f r z ^ 2) + μ ^ 2 / γ * ((b ^ 2 - a ^ 2) / 2 * (d - c) * ((B ^ 2 * (b ^ 2 - a ^ 2) ^ 2 + C ^ 2 * (d - c) ^ 2) / 12)) + …
    linear_combination H
  --> H : ((J a b c d fun r z => 2 * (A + κ) * μ * f r z) + J a b c d fun r z => μ ^ 2 * LL a b c d B C r z) ≤ ((J a b c d fun r z => …) + J a b c d fun r z => μ ^ 2 / γ * LL a b c d B C r z ^ 2) + J a b c d fun r z => (A + κ) * μ ^ 2
  --> ⊢ Continuous fun p => (A + LL a b c d B C p.1 p.2) * f p.1 p.2 ^ 2
  all_goals (try unfold LL);fun_prop
lemma Jang (a0:0 ≤ a) (l:a<b) (m:c<d) (cf:Continuous fun p:ℝ×ℝ=>f p.1 p.2) (μ:ℝ) (e:J a b c d (fun r z=>r*f r z)=(b^2-a^2)/2*(d-c)*μ) :
    (b^2-a^2)/2*(d-c)/((a^2+b^2)/2)*μ^2 ≤ J a b c d (fun r z=>f r z^2) := by
  have b0 : 0<b := by linarith
  have H (t:ℝ) := Jmono a0 l m (f:=fun r z=>2*t*(r*f r z)) (g:=fun r z=>f r z^2+t^2*((r^2-0)^1*(z-0)^0)) fun r z _ _ _ _=>by linarith [sq_nonneg (f r z-t*r)]
  --> H : ∀ (t : ℝ), (J a b c d fun r z => 2 * t * (r * f r z)) ≤ J a b c d fun r z => f r z ^ 2 + t ^ 2 * ((r ^ 2 - 0) ^ 1 * (z - 0) ^ 0)
  simp (disch:=fun_prop) only [Jadd,Jmul,Jmom,e] at H
  --> H : ∀ (t : ℝ), 2 * t * ((b ^ 2 - a ^ 2) / 2 * (d - c) * μ) ≤ (J a b c d fun r z => f r z ^ 2) + t ^ 2 * (((b ^ 2 - 0) ^ (1 + 1) - (a ^ 2 - 0) ^ (1 + 1)) / (2 * (↑1 + 1)) * (((d - 0) ^ (0 + 1) - (c - 0) ^ (0 + 1)) / (↑0 + 1)))
  have B := H (μ/((a^2+b^2)/2))
  --> B : 2 * (μ / ((a ^ 2 + b ^ 2) / 2)) * ((b ^ 2 - a ^ 2) / 2 * (d - c) * μ) ≤ (J a b c d fun r z => f r z ^ 2) + (μ / ((a ^ 2 + b ^ 2) / 2)) ^ 2 * (((b ^ 2 - 0) ^ (1 + 1) - (a ^ 2 - 0) ^ (1 + 1)) / (2 * (↑1 + 1)) * (((d - 0) ^ (0 + 1) - (c - 0) ^ (0 + 1)) / (↑0 + 1)))
  rw [←sub_nonneg] at B ⊢
  --> B : 0 ≤ … - 2 * (μ / ((a ^ 2 + b ^ 2) / 2)) * ((b ^ 2 - a ^ 2) / 2 * (d - c) * μ)
  --> ⊢ 0 ≤ (J a b c d fun r z => f r z ^ 2) - (b ^ 2 - a ^ 2) / 2 * (d - c) / ((a ^ 2 + b ^ 2) / 2) * μ ^ 2
  refine B.trans_eq ?_;push_cast;field_simp;/-> ⊢ (J a b c d fun r z => f r z ^ 2) * (a ^ 2 + b ^ 2) ^ 2 * (1 + 1) * (0 + 1) + μ ^ 2 * 2 * ((b ^ 2 - 0) ^ 2 - (a ^ 2 - 0) ^ 2) * (d - 0 - (c - 0)) - μ ^ 2 * (a ^ 2 + b ^ 2) * 2 * (1 + 1) * (0 + 1) * (b ^ 2 - a ^ 2) * (d - c) = (a ^ 2 + b ^ 2) * (1 + 1) * (0 + 1) * ((J a b c d fun r z => f r z ^ 2) * (a ^ 2 + b ^ 2) - μ ^ 2 * (b ^ 2 - a ^ 2) * (d - c)) -/ ring
end
noncomputable section
open MeasureTheory Real Finset Numerics
def om (n:ℤ) (b:Bool) (t:ℝ) := if b then cos (n*t) else sin (n*t)
@[fun_prop] lemma com (n b) : Continuous (om n b) := by unfold om;split_ifs <;> fun_prop
def Fc (n b) (f:ℝ→ℝ) := ∫t in -π..π,om n b t*f t
lemma pp : -π<π := by linarith [pi_pos]
lemma pars {f:ℝ→ℝ} (c:Continuous f) : HasSum (fun n=>∑b,Fc n b f^2) (2*π*∫t in -π..π,f t^2) := by
  have cc : Continuous fun t=>(f t:ℂ) := by fun_prop
  have H := (hasSum_sq_fourierCoeffOn pp ((memLp_two_iff_integrable_sq_norm cc.aestronglyMeasurable).2 (Continuous.integrableOn_Ioc (by fun_prop)))).mul_left ((2*π)^2)
  --> H : HasSum (fun i => (2 * π) ^ 2 * ‖fourierCoeffOn pp (fun t => ↑(f t)) i‖ ^ 2) ((2 * π) ^ 2 * (π - -π)⁻¹ • ∫ (x : ℝ) in -π..π, ‖↑(f x)‖ ^ 2)
  have e (n) : fourierCoeffOn pp (fun t=>(f t:ℂ)) n=(1/(π- -π))•((Fc n true f:ℂ)-Complex.I*Fc n false f) := by
    rw [fourierCoeffOn_eq_integral];congr 1
    --> ⊢ ∫ (x : ℝ) in -π..π, (fourier (-n)) ↑x • ↑(f x) = ↑(Fc n true f) - Complex.I * ↑(Fc n false f)
    simp only [Fc,←intervalIntegral.integral_ofReal,←intervalIntegral.integral_const_mul]
    --> ⊢ … = (∫ (x : ℝ) in -π..π, ↑(om n true x * f x)) - ∫ (x : ℝ) in -π..π, Complex.I * ↑(om n false x * f x)
    rw [←intervalIntegral.integral_sub (Continuous.intervalIntegrable (by fun_prop) _ _) (Continuous.intervalIntegrable (by fun_prop) _ _)]
    --> ⊢ … = ∫ (x : ℝ) in -π..π, ↑(om n true x * f x) - Complex.I * ↑(om n false x * f x)
    congr 1;ext t;rw [fourier_coe_apply]
    --> t : ℝ
    --> ⊢ Complex.exp (2 * ↑π * Complex.I * ↑(-n) * ↑t / ↑(π - -π)) • ↑(f t) = ↑(om n true t * f t) - Complex.I * ↑(om n false t * f t)
    rw [show 2*(π:ℂ)*Complex.I*((-n:ℤ):ℂ)*t/((π- -π:ℝ):ℂ)=(-(n*t))*Complex.I by rw [show π- -π=2*π by ring];push_cast;field_simp,Complex.exp_mul_I]
    --> ⊢ (Complex.cos (-(↑n * ↑t)) + Complex.sin (-(↑n * ↑t)) * Complex.I) • ↑(f t) = …
    simp [om];/-> ⊢ (Complex.cos (↑n * ↑t) + -(Complex.sin (↑n * ↑t) * Complex.I)) * ↑(f t) = Complex.cos (↑n * ↑t) * ↑(f t) - Complex.I * (Complex.sin (↑n * ↑t) * ↑(f t)) -/ ring
  convert! H using 1
  --> ⊢ (fun n => ∑ b, Fc n b f ^ 2) = fun i => (2 * π) ^ 2 * ‖fourierCoeffOn pp (fun t => ↑(f t)) i‖ ^ 2
  · ext n;rw [e,norm_smul,mul_pow ‖_‖,Complex.sq_norm,norm_eq_abs,sq_abs];simp [Complex.normSq_apply];field_simp;/-> n : ℤ  ⊢ (Fc n true f ^ 2 + Fc n false f ^ 2) * (1 + 1) ^ 2 = (Fc n true f ^ 2 + Fc n false f ^ 2) * 2 ^ 2 -/ ring
  --> ⊢ 2 * π * ∫ (t : ℝ) in -π..π, f t ^ 2 = (2 * π) ^ 2 * (π - -π)⁻¹ • ∫ (x : ℝ) in -π..π, ‖↑(f x)‖ ^ 2
  · simp;field_simp;/-> ⊢ (∫ (t : ℝ) in -π..π, f t ^ 2) * (1 + 1) = 2 * ∫ (t : ℝ) in -π..π, f t ^ 2 -/ ring
lemma Fcd {f g:ℝ→ℝ} (d:∀t,HasDerivAt f (g t) t) (c:Continuous g) (p:f (-π)=f π) (n:ℤ) : ∑b,Fc n b g^2=n^2*∑b,Fc n b f^2 := by
  have cf : Continuous f := continuous_iff_continuousAt.2 fun x=>(d x).continuousAt
  have A := ftc (g:=fun t=>om n true t*g t-n*(om n false t*f t)) (fun t=>(((hasDerivAt_id' t).const_mul (n:ℝ)).cos.mul (d t)).congr_deriv (by simp [om];ring)) (by fun_prop) (-π) π
  --> A : ∫ (x : ℝ) in -π..π, om n true x * g x - ↑n * (om n false x * f x) = ((fun x => cos (↑n * x)) * f) π - ((fun x => cos (↑n * x)) * f) (-π)
  have B := ftc (g:=fun t=>om n false t*g t+n*(om n true t*f t)) (fun t=>(((hasDerivAt_id' t).const_mul (n:ℝ)).sin.mul (d t)).congr_deriv (by simp [om];ring)) (by fun_prop) (-π) π
  --> B : ∫ (x : ℝ) in -π..π, om n false x * g x + ↑n * (om n true x * f x) = ((fun x => sin (↑n * x)) * f) π - ((fun x => sin (↑n * x)) * f) (-π)
  rw [isub (by fun_prop) (by fun_prop)] at A
  --> A : (∫ (x : ℝ) in -π..π, om n true x * g x) - ∫ (x : ℝ) in -π..π, ↑n * (om n false x * f x) = …
  rw [iadd (by fun_prop) (by fun_prop)] at B
  --> B : (∫ (x : ℝ) in -π..π, om n false x * g x) + ∫ (x : ℝ) in -π..π, ↑n * (om n true x * f x) = …
  simp [p,sub_eq_zero,add_eq_zero_iff_eq_neg] at A B
  --> A : ∫ (x : ℝ) in -π..π, om n true x * g x = ↑n * ∫ (x : ℝ) in -π..π, om n false x * f x
  --> B : ∫ (x : ℝ) in -π..π, om n false x * g x = -(↑n * ∫ (x : ℝ) in -π..π, om n true x * f x)
  simp [Fc,A,B];/-> ⊢ (↑n * ∫ (x : ℝ) in -π..π, om n false x * f x) ^ 2 + (↑n * ∫ (x : ℝ) in -π..π, om n true x * f x) ^ 2 = ↑n ^ 2 * ((∫ (x : ℝ) in -π..π, om n true x * f x) ^ 2 + (∫ (x : ℝ) in -π..π, om n false x * f x) ^ 2) -/ ring
lemma QF2 (k t x) : QF k t x x=∑c∈range nn,(pot k c*x c^2+kr k c*(x c-x (c+1))^2+kz k c*(x c-x (c+nr))^2+t*ang c*x c^2) := by
  simp only [QF,ED,←sum_add_distrib];sc;/-> x✝ : x✝¹ ∈ range nn  ⊢ (pot k x✝¹ + t * ang x✝¹) * x x✝¹ * x x✝¹ + kr k x✝¹ * (x x✝¹ - x (x✝¹ + 1)) * (x x✝¹ - x (x✝¹ + 1)) + kz k x✝¹ * (x x✝¹ - x (x✝¹ + nr)) * (x x✝¹ - x (x✝¹ + nr)) = pot k x✝¹ * x x✝¹ ^ 2 + kr k x✝¹ * (x x✝¹ - x (x✝¹ + 1)) ^ 2 + kz k x✝¹ * (x x✝¹ - x (x✝¹ + nr)) ^ 2 + t * ang x✝¹ * x x✝¹ ^ 2 -/ ring
def IX (k:ℕ) : Finset ((_:ℤ)×(ℕ×Bool)) := ({-1,0,1}:Finset ℤ).sigma fun n=>range (cnt k n.natAbs)×ˢuniv
def QQ (k:ℕ) (x y:ℕ→ℝ) := ∑c∈range nn,(pot k c*x c^2+kr k c*(x c-x (c+1))^2+kz k c*(x c-x (c+nr))^2+ang c*y c^2)
lemma geo (F:Facts) {c} (h:c<nn) : 0 ≤ ra c∧ra c<rb c∧za c<zb c := by
  obtain ⟨⟨a,-⟩,b,d,-⟩ := F
  --> a : 1 < nr;  b : ∀ i < nr, rr i < rr (i + 1) ∧ 0 ≤ rr i;  d : ∀ i < nz, zz i < zz (i + 1)
  have := b (c%nr) (Nat.mod_lt _ (by omega))
  --> this : rr (c % nr) < rr (c % nr + 1) ∧ 0 ≤ rr (c % nr)
  exact ⟨this.2,this.1,d _ (Nat.div_lt_of_lt_mul h)⟩
lemma geo2 (F:Facts) {c} (h:c<nn) : 0<rb c∧0<hr c∧0<hz c∧0<hu c∧0<vol c∧0<uc c := by
  obtain ⟨a,b,d⟩ := geo F h
  --> a : 0 ≤ ra c;  b : ra c < rb c;  d : za c < zb c
  have u : 0<hu c := by unfold hu;/-> ⊢ 0 < rb c ^ 2 - ra c ^ 2 -/ nlinarith
  exact ⟨by linarith,sub_pos.2 b,sub_pos.2 d,u,mul_pos (half_pos u) (sub_pos.2 d),by unfold uc;/-> ⊢ 0 < (ra c ^ 2 + rb c ^ 2) / 2 -/ nlinarith⟩
lemma wirt (F:Facts) {k} (hk:k<2) {f g:ℕ→ℝ→ℝ} (d:∀c t,HasDerivAt (f c) (g c t) t) (cg:∀c,Continuous (g c)) (p:∀c,f c (-π)=f c π) :
    0 ≤ 2*π*(∫t in -π..π,QQ k (f · t) (g · t))+∑i∈IX k,(∑c∈range nn,YY k i.1.natAbs i.2.1 c*Fc i.1 i.2.2 (f c))^2 := by
  have cf (c) : Continuous (f c) := continuous_iff_continuousAt.2 fun x=>(d c x).continuousAt
  have S (n b c e) : Fc n b (fun t=>f c t-f e t)=Fc n b (f c)-Fc n b (f e) := by simp only [Fc,mul_sub];/-> ⊢ ∫ (t : ℝ) in -π..π, om n b t * f c t - om n b t * f e t = (∫ (t : ℝ) in -π..π, om n b t * f c t) - ∫ (t : ℝ) in -π..π, om n b t * f e t -/ exact isub (by fun_prop) (by fun_prop)
  have H : HasSum (fun n:ℤ=>∑b,QF k (n^2) (fun c=>Fc n b (f c)) (fun c=>Fc n b (f c))) (2*π*(∫t in -π..π,QQ k (f · t) (g · t))) := by
    convert! hasSum_sum (s:=range nn) fun c _=>((((pars (cf c)).mul_left (pot k c)).add ((pars (f:=fun t=>f c t-f (c+1) t) (by fun_prop)).mul_left (kr k c))).add ((pars (f:=fun t=>f c t-f (c+nr) t) (by fun_prop)).mul_left (kz k c))).add ((pars (cg c)).mul_left (ang c)) using 1
    --> ⊢ … = fun b => ∑ i ∈ range nn, (pot k i * ∑ b_1, Fc b b_1 (f i) ^ 2 + kr k i * ∑ b_1, (Fc b b_1 fun t => f i t - f (i + 1) t) ^ 2 + kz k i * ∑ b_1, (Fc b b_1 fun t => f i t - f (i + nr) t) ^ 2 + ang i * ∑ b_1, Fc b b_1 (g i) ^ 2)
    · ext n;simp only [QF2,S,Fcd (d _) (cg _) (p _)];rw [sum_comm];sc;simp only [Fintype.sum_bool];/-> n : ℤ;  x✝ : x✝¹ ∈ range nn  ⊢ (long) -/ ring
    --> ⊢ … = ∑ i ∈ range nn, (pot k i * (2 * π * ∫ (t : ℝ) in -π..π, f i t ^ 2) + kr k i * (2 * π * ∫ (t : ℝ) in -π..π, (f i t - f (i + 1) t) ^ 2) + kz k i * (2 * π * ∫ (t : ℝ) in -π..π, (f i t - f (i + nr) t) ^ 2) + ang i * (2 * π * ∫ (t : ℝ) in -π..π, g i t ^ 2))
    · unfold QQ;rw [intervalIntegral.integral_finset_sum fun c _=>Continuous.intervalIntegrable (by fun_prop) _ _,mul_sum];sc
      --> x✝ : x✝¹ ∈ range nn  ⊢ (long)
      simp (disch:=fun_prop) only [iadd,imul];ring
  have M (s t:ℝ) (h:s ≤ t) (x) : QF k s x x ≤ QF k t x x := by
    simp only [QF2];refine sum_le_sum fun c hc=>?_
    --> c : ℕ;  hc : c ∈ range nn
    --> ⊢ pot k c * x c ^ 2 + kr k c * (x c - x (c + 1)) ^ 2 + kz k c * (x c - x (c + nr)) ^ 2 + s * ang c * x c ^ 2 ≤ pot k c * x c ^ 2 + kr k c * (x c - x (c + 1)) ^ 2 + kz k c * (x c - x (c + nr)) ^ 2 + t * ang c * x c ^ 2
    obtain ⟨-,-,-,-,_,_⟩ := geo2 F (mem_range.1 hc)
    --> left✝ : 0 < vol c;  right✝ : 0 < uc c
    have : 0 ≤ ang c := by unfold ang;/-> ⊢ 0 ≤ 0.9999 / 2 * (vol c / uc c) -/ positivity
    gcongr
  refine le_trans ?_ (add_le_add (sum_le_hasSum {-1,0,1} (fun n h=>sum_nonneg fun b _=>?_) H) le_rfl)
  --> ⊢ 0 ≤ (∑ i ∈ {-1, 0, 1}, ∑ i_1, QF k (↑i ^ 2) (fun c => Fc i i_1 (f c)) fun c => Fc i i_1 (f c)) + …
  · rw [IX,sum_sigma,←sum_add_distrib];refine sum_nonneg fun n h=>?_
    --> n : ℤ;  h : n ∈ {-1, 0, 1}
    --> ⊢ 0 ≤ (∑ i, QF k (↑n ^ 2) (fun c => Fc n i (f c)) fun c => Fc n i (f c)) + ∑ s ∈ range (cnt k n.natAbs) ×ˢ univ, (∑ c ∈ range nn, YY k ⟨n, s⟩.fst.natAbs ⟨n, s⟩.snd.1 c * Fc ⟨n, s⟩.fst ⟨n, s⟩.snd.2 (f c)) ^ 2
    rw [sum_product_right,←sum_add_distrib];refine sum_nonneg fun b _=>?_
    --> b : Bool;  x✝ : b ∈ univ
    --> ⊢ 0 ≤ (QF k (↑n ^ 2) (fun c => Fc n b (f c)) fun c => Fc n b (f c)) + ∑ x ∈ range (cnt k n.natAbs), (∑ c ∈ range nn, YY k ⟨n, (x, b)⟩.fst.natAbs ⟨n, (x, b)⟩.snd.1 c * Fc ⟨n, (x, b)⟩.fst ⟨n, (x, b)⟩.snd.2 (f c)) ^ 2
    simpa using disc F hk (m:=n.natAbs) (by simp at h;omega) fun c=>Fc n b (f c)
  --> n : ℤ;  h : n ∉ {-1, 0, 1};  b : Bool;  x✝ : b ∈ univ
  --> ⊢ 0 ≤ QF k (↑n ^ 2) (fun c => Fc n b (f c)) fun c => Fc n b (f c)
  · have z := (F.2.2.2.2.2.2.2.2.1 k hk).1
    --> z : cnt k 2 = 0
    refine le_trans ?_ (M (2^2) _ ?_ _)
    --> ⊢ 0 ≤ QF k (2 ^ 2) (fun c => Fc n b (f c)) fun c => Fc n b (f c)
    · simpa [z] using disc F hk (m:=2) (by omega) fun c=>Fc n b (f c)
    --> ⊢ 2 ^ 2 ≤ ↑n ^ 2
    have : (2:ℤ)^2 ≤ n^2 := by simp at h;/-> h : ¬n = -1 ∧ ¬n = 0 ∧ ¬n = 1 -/ rcases (by omega:n ≤  -2∨2 ≤ n) with h|h <;> nlinarith
    exact_mod_cast this
lemma ser_le {a b:ℝ} (p:0<a) (q:0 ≤ b) (x y m:ℝ) : ser a b*(x-y)^2 ≤ a*(x-m)^2+b*(y-m)^2 := by
  rw [ser,div_mul_eq_mul_div,div_le_iff₀ (by positivity)];/-> ⊢ a * b * (x - y) ^ 2 ≤ (a * (x - m) ^ 2 + b * (y - m) ^ 2) * (a + b) -/ linarith [sq_nonneg (a*(x-m)+b*(y-m))]
lemma edge (n s:ℕ) (k a b x A B:ℕ→ℝ) (p:∀c<n,0 ≤ a c∧0<b c) (h:∀c<n,k c=0∨(c+s<n∧k c=ser (b c) (a (c+s))∧A (c+s)=B c)) :
    ∑c∈range n,k c*(x c-x (c+s))^2 ≤ ∑c∈range n,(a c*(x c-A c)^2+b c*(x c-B c)^2) := by
  have S := shiftS n s (fun _ c=>if c<n then a c*(x c-A c)^2 else 0) (fun c h=>if_neg (by omega))
  --> S : (∑ c ∈ range n, if s ≤ c then if c < n then a c * (x c - A c) ^ 2 else 0 else 0) = ∑ c ∈ range n, if c + s < n then a (c + s) * (x (c + s) - A (c + s)) ^ 2 else 0
  trans (∑c∈range n,if c+s<n then a (c+s)*(x (c+s)-A (c+s))^2 else 0)+∑c∈range n,b c*(x c-B c)^2
  --> ⊢ … ≤ (∑ c ∈ range n, if c + s < n then a (c + s) * (x (c + s) - A (c + s)) ^ 2 else 0) + ∑ c ∈ range n, b c * (x c - B c) ^ 2
  · rw [←sum_add_distrib];refine sum_le_sum fun c hc=>?_
    --> c : ℕ;  hc : c ∈ range n
    --> ⊢ k c * (x c - x (c + s)) ^ 2 ≤ (if c + s < n then … else 0) + b c * (x c - B c) ^ 2
    rw [mem_range] at hc;have b0 := (p c hc).2
    --> hc : c < n;  b0 : 0 < b c
    rcases h c hc with e|⟨l,e,f⟩
    --> e : k c = 0
    · rw [e,zero_mul];split_ifs with l
      --> l : c + s < n  ⊢ 0 ≤ a (c + s) * (x (c + s) - A (c + s)) ^ 2 + b c * (x c - B c) ^ 2
      · have := (p _ l).1;/-> this : 0 ≤ a (c + s) -/ positivity
      --> l : ¬c + s < n  ⊢ 0 ≤ 0 + b c * (x c - B c) ^ 2
      · positivity
    --> l : c + s < n;  e : k c = ser (b c) (a (c + s));  f : A (c + s) = B c
    rw [if_pos l,e,f];/-> ⊢ ser (b c) (a (c + s)) * (x c - x (c + s)) ^ 2 ≤ a (c + s) * (x (c + s) - B c) ^ 2 + b c * (x c - B c) ^ 2 -/ linarith [ser_le b0 (p _ l).1 (x c) (x (c+s)) (B c)]
  --> ⊢ (∑ c ∈ range n, if c + s < n then a (c + s) * (x (c + s) - A (c + s)) ^ 2 else 0) + ∑ c ∈ range n, b c * (x c - B c) ^ 2 ≤ …
  rw [←S,←sum_add_distrib];refine sum_le_sum fun c hc=>?_
  --> c : ℕ;  hc : c ∈ range n
  --> ⊢ (if s ≤ c then if c < n then a c * (x c - A c) ^ 2 else 0 else 0) + b c * (x c - B c) ^ 2 ≤ a c * (x c - A c) ^ 2 + b c * (x c - B c) ^ 2
  have := mul_nonneg (p c (mem_range.1 hc)).1 (sq_nonneg (x c-A c))
  --> this : 0 ≤ a c * (x c - A c) ^ 2
  split_ifs <;> linarith
abbrev Jc (c:ℕ) := J (ra c) (rb c) (za c) (zb c)
def Wc (k c:ℕ) (r z:ℝ) := WA k c+LL (ra c) (rb c) (za c) (zb c) (WB k c) (WC k c) r z
lemma plane (F:Facts) {k} (hk:k<2) (f g h e:ℝ→ℝ→ℝ) (cf:Continuous fun p:ℝ×ℝ=>f p.1 p.2) (cg:Continuous fun p:ℝ×ℝ=>g p.1 p.2) (ch:Continuous fun p:ℝ×ℝ=>h p.1 p.2) (ce:Continuous fun p:ℝ×ℝ=>e p.1 p.2) (D:∀z r,HasDerivAt (f · z) (g r z) r) (E:∀ r z,HasDerivAt (f r) (h r z) z) :
    QQ k (fun c=>Jc c f/vol c) (fun c=>Jc c (fun r z=>r*e r z)/vol c) ≤ ∑c∈range nn,Jc c fun r z=>0.9999/2*(g r z^2+h r z^2+e r z^2)+Wc k c r z*f r z^2 := by
  have P := F.2.2.2.2.1 k hk
  --> P : ∀ c < nn, 0 < sm k c ∧ 0 < gam k c ∧ 0 < tr k c ∧ 0 < tz k c
  have n1 := F.1.1
  --> n1 : 1 < nr
  have R := edge nn 1 (kr k) (fun c=>cr k c*ra c) (fun c=>cr k c*rb c) (fun c=>Jc c f/vol c) (fun c=>(∫z in za c..zb c,f (ra c) z)/hz c) (fun c=>(∫z in za c..zb c,f (rb c) z)/hz c) (fun c hc=>by
    --> c : ℕ;  hc : c < nn  ⊢ 0 ≤ cr k c * ra c ∧ 0 < cr k c * rb c
    obtain ⟨_,_,_,_⟩ := P c hc;obtain ⟨_,_,_,_⟩ := geo2 F hc;have := (geo F hc).1;unfold cr;constructor <;> positivity) (fun c hc=>by
    --> c : ℕ;  hc : c < nn
    --> ⊢ kr k c = 0 ∨ c + 1 < nn ∧ kr k c = ser (cr k c * rb c) (cr k (c + 1) * ra (c + 1)) ∧ (∫ (z : ℝ) in za (c + 1)..zb (c + 1), f (ra (c + 1)) z) / hz (c + 1) = (∫ (z : ℝ) in za c..zb c, f (rb c) z) / hz c
    unfold kr;split_ifs with l
    swap;/-> l : ¬(c + 1 < nn ∧ c % nr + 1 < nr)  ⊢ 0 = 0 ∨ c + 1 < nn ∧ 0 = … ∧ … -/ exact .inl rfl
    --> l : c + 1 < nn ∧ c % nr + 1 < nr
    --> ⊢ … = 0 ∨ c + 1 < nn ∧ ser (cr k c * rb c) (cr k (c + 1) * ra (c + 1)) = ser (cr k c * rb c) (cr k (c + 1) * ra (c + 1)) ∧ …
    have := (Nat.div_mod_unique (by omega:0<nr) (a:=c+1) (d:=c/nr) (c:=c%nr+1)).2 ⟨by have := Nat.mod_add_div c nr;omega,l.2⟩
    --> this : (c + 1) / nr = c / nr ∧ (c + 1) % nr = c % nr + 1
    exact .inr ⟨l.1,rfl,by simp only [hz,za,zb,ra,rb,this.1,this.2]⟩)
  --> R : ∑ c ∈ range nn, kr k c * (Jc c f / vol c - Jc (c + 1) f / vol (c + 1)) ^ 2 ≤ ∑ c ∈ range nn, (cr k c * ra c * (Jc c f / vol c - (∫ (z : ℝ) in za c..zb c, f (ra c) z) / hz c) ^ 2 + cr k c * rb c * (Jc c f / vol c - (∫ (z : ℝ) in za c..zb c, f (rb c) z) / hz c) ^ 2)
  have Z := edge nn nr (kz k) (cz k) (cz k) (fun c=>Jc c f/vol c) (fun c=>(∫r in ra c..rb c,r*f r (za c))/(hu c/2)) (fun c=>(∫r in ra c..rb c,r*f r (zb c))/(hu c/2)) (fun c hc=>by
    --> c : ℕ;  hc : c < nn  ⊢ 0 ≤ cz k c ∧ 0 < cz k c
    obtain ⟨_,_,_,_⟩ := P c hc;obtain ⟨_,_,_,_,_⟩ := geo2 F hc;unfold cz;constructor <;> positivity) (fun c hc=>by
    --> c : ℕ;  hc : c < nn
    --> ⊢ kz k c = 0 ∨ c + nr < nn ∧ kz k c = ser (cz k c) (cz k (c + nr)) ∧ (∫ (r : ℝ) in ra (c + nr)..rb (c + nr), r * f r (za (c + nr))) / (hu (c + nr) / 2) = (∫ (r : ℝ) in ra c..rb c, r * f r (zb c)) / (hu c / 2)
    unfold kz;split_ifs with l
    swap;/-> l : ¬c + nr < nn  ⊢ 0 = 0 ∨ c + nr < nn ∧ 0 = ser (cz k c) (cz k (c + nr)) ∧ … -/ exact .inl rfl
    --> l : c + nr < nn
    --> ⊢ ser (cz k c) (cz k (c + nr)) = 0 ∨ c + nr < nn ∧ ser (cz k c) (cz k (c + nr)) = ser (cz k c) (cz k (c + nr)) ∧ …
    exact .inr ⟨l,rfl,by simp only [hu,za,zb,ra,rb,Nat.add_mod_right,Nat.add_div_right c (by omega:0<nr)]⟩)
  --> Z : ∑ c ∈ range nn, kz k c * (Jc c f / vol c - Jc (c + nr) f / vol (c + nr)) ^ 2 ≤ ∑ c ∈ range nn, (cz k c * (Jc c f / vol c - (∫ (r : ℝ) in ra c..rb c, r * f r (za c)) / (hu c / 2)) ^ 2 + cz k c * (Jc c f / vol c - (∫ (r : ℝ) in ra c..rb c, r * f r (zb c)) / (hu c / 2)) ^ 2)
  refine (show ∀{a b c d:ℝ},c ≤ d→a+d ≤ b+c→a ≤ b by intros;linarith) (add_le_add R Z) ?_
  simp only [QQ,←sum_add_distrib];refine sum_le_sum fun c hc=>?_
  --> c : ℕ;  hc : c ∈ range nn  ⊢ (long)
  clear R Z
  rw [mem_range] at hc
  --> hc : c < nn  ⊢ (long)
  obtain ⟨a,l,m⟩ := geo F hc
  --> a : 0 ≤ ra c;  l : ra c < rb c;  m : za c < zb c  ⊢ (long)
  obtain ⟨-,g0,t1,t2⟩ := P c hc
  --> g0 : 0 < gam k c;  t1 : 0 < tr k c;  t2 : 0 < tz k c  ⊢ (long)
  have v (x:ℝ) : x=vol c*(x/vol c) := (mul_div_cancel₀ _ (geo2 F hc).2.2.2.2.1.ne').symm
  have h1 := mul_le_mul_of_nonneg_left (Jr a l m cf cg D _ (v _)) t1.le
  --> h1 : tr k c * ((zb c - za c) / (rb c - ra c) * (ra c * (J (ra c) (rb c) (za c) (zb c) f / vol c - (∫ (z : ℝ) in za c..zb c, f (ra c) z) / (zb c - za c)) ^ 2 + rb c * (J (ra c) (rb c) (za c) (zb c) f / vol c - (∫ (z : ℝ) in za c..zb c, f (rb c) z) / (zb c - za c)) ^ 2)) ≤ tr k c * ((J (ra c) (rb c) (za c) (zb c) fun r z => g r z ^ 2) / 2)
  --> ⊢ (long)
  have h2 := mul_le_mul_of_nonneg_left (Jz a l m cf ch E _ (v _)) t2.le
  --> h2 : tz k c * ((rb c ^ 2 - ra c ^ 2) / 2 / (zb c - za c) * ((J (ra c) (rb c) (za c) (zb c) f / vol c - (∫ (r : ℝ) in ra c..rb c, r * f r (za c)) / ((rb c ^ 2 - ra c ^ 2) / 2)) ^ 2 + (J (ra c) (rb c) (za c) (zb c) f / vol c - (∫ (r : ℝ) in ra c..rb c, r * f r (zb c)) / ((rb c ^ 2 - ra c ^ 2) / 2)) ^ 2)) ≤ tz k c * ((J (ra c) (rb c) (za c) (zb c) fun r z => h r z ^ 2) / 2)
  --> ⊢ (long)
  have h3 := mul_le_mul_of_nonneg_left (Jvar a l m cf cg ch D E _ (v _)) (show 0 ≤ kap k c from le_max_left _ _)
  --> h3 : kap k c * ((J (ra c) (rb c) (za c) (zb c) fun r z => f r z ^ 2) - (rb c ^ 2 - ra c ^ 2) / 2 * (zb c - za c) * (J (ra c) (rb c) (za c) (zb c) f / vol c) ^ 2) ≤ kap k c * ((rb c / (ra c + rb c) * (rb c - ra c) ^ 2 / 4 * J (ra c) (rb c) (za c) (zb c) fun r z => g r z ^ 2) + (zb c - za c) ^ 2 / 8 * J (ra c) (rb c) (za c) (zb c) fun r z => h r z ^ 2)
  --> ⊢ (long)
  have h4 := Jpot a l m cf _ (v _) (WA k c) (WB k c) (WC k c) _ (kap k c) g0 (le_max_right _ _)
  have h5 := Jang a l m ce _ (v _)
  --> h5 : (rb c ^ 2 - ra c ^ 2) / 2 * (zb c - za c) / ((ra c ^ 2 + rb c ^ 2) / 2) * ((J (ra c) (rb c) (za c) (zb c) fun r z => r * e r z) / vol c) ^ 2 ≤ J (ra c) (rb c) (za c) (zb c) fun r z => e r z ^ 2
  --> ⊢ (long)
  unfold Jc;rw [Jadd (by fun_prop) (by unfold Wc LL;fun_prop),Jmul,Jadd (by fun_prop) (by fun_prop),Jadd (by fun_prop) (by fun_prop)]
  simp only [pot,ang,cr,cz,tr,tz,vol,hu,hz,hr,uc,Wc] at h1 h2 h3 h4 h5 ⊢
  --> h1 : (0.9999 - kap k c * (rb c / (ra c + rb c) * (rb c - ra c) ^ 2 / 2)) * ((zb c - za c) / (rb c - ra c) * (ra c * (J (ra c) (rb c) (za c) (zb c) f / ((rb c ^ 2 - ra c ^ 2) / 2 * (zb c - za c)) - …) ^ 2 + rb c * (J (ra c) (rb c) (za c) (zb c) f / ((rb c ^ 2 - ra c ^ 2) / 2 * (zb c - za c)) - …) ^ 2)) ≤ (0.9999 - kap k c * (rb c / (ra c + rb c) * (rb c - ra c) ^ 2 / 2)) * …
  --> h2 : (0.9999 - kap k c * ((zb c - za c) ^ 2 / 4)) * (… * ((J (ra c) (rb c) (za c) (zb c) f / ((rb c ^ 2 - ra c ^ 2) / 2 * (zb c - za c)) - …) ^ 2 + (J (ra c) (rb c) (za c) (zb c) f / ((rb c ^ 2 - ra c ^ 2) / 2 * (zb c - za c)) - …) ^ 2)) ≤ (0.9999 - kap k c * ((zb c - za c) ^ 2 / 4)) * …
  --> h3 : kap k c * (… - … * (J (ra c) (rb c) (za c) (zb c) f / ((rb c ^ 2 - ra c ^ 2) / 2 * (zb c - za c))) ^ 2) ≤ …
  --> h5 : … * (… / ((rb c ^ 2 - ra c ^ 2) / 2 * (zb c - za c))) ^ 2 ≤ …  ⊢ (long)
  linear_combination h1+h2+h3+h4+0.9999/2*h5
def ev (k:Fin 3) : Space := EuclideanSpace.single k 1
def cyl (t r z:ℝ) : Space := r•(cos t•ev 0+sin t•ev 1)+z•ev 2
lemma cyl_eq (t r z) : cyl t r z=!₂[r*cos t,r*sin t,z] := by ext k;/-> k : Fin 3  ⊢ (cyl t r z).ofLp k = !₂[r * cos t, r * sin t, z].ofLp k -/ fin_cases k <;> simp [cyl,ev]
def rad (x:Space) := √(x 0^2+x 1^2)
def azi (x:Space) := Complex.arg (x 0+x 1*Complex.I)
lemma rad_cyl (t) {r} (h:0 ≤ r) (z) : rad (cyl t r z)=r := by simp [rad,cyl_eq,mul_pow,←mul_add,h]
def cell (c:ℕ) : Set Space := {x|rad x∈Set.Ico (ra c) (rb c)∧x 2∈Set.Ico (za c) (zb c)}
lemma mcell (c) : MeasurableSet (cell c) := (measurableSet_Ico.preimage (f:=rad) (by unfold rad;fun_prop)).inter (measurableSet_Ico.preimage (f:=fun x:Space=>x 2) (by fun_prop))
lemma rad2 (x) : rad x^2=x 0^2+x 1^2 := sq_sqrt (by positivity)
lemma rad0 (x) : 0 ≤ rad x := sqrt_nonneg _
lemma fcell (c) : volume (cell c)<⊤ := by
  refine Bornology.IsBounded.measure_lt_top (isBounded_iff_forall_norm_le.2 ⟨√(rb c^2+(za c^2+zb c^2)),fun x ⟨⟨_,a⟩,b,d⟩=>le_sqrt_of_sq_le ?_⟩)
  --> x : Space;  x✝ : x ∈ cell c;  left✝ : ra c ≤ rad x;  a : rad x < rb c;  b : za c ≤ x.ofLp 2
  --> d : x.ofLp 2 < zb c  ⊢ ‖x‖ ^ 2 ≤ rb c ^ 2 + (za c ^ 2 + zb c ^ 2)
  rw [nsq,←rad2];apply add_le_add
  --> ⊢ rad x ^ 2 ≤ rb c ^ 2
  · nlinarith [rad0 x]
  --> ⊢ x.ofLp 2 ^ 2 ≤ za c ^ 2 + zb c ^ 2
  · rcases le_total 0 (x 2) with h|h <;> nlinarith
lemma icell (F:Facts) {c} (hc:c<nn) {G:Space→ℝ} (I:IntegrableOn G (cell c)) (H:ℝ→ℝ→ℝ→ℝ) (ch:Continuous fun p:ℝ×ℝ×ℝ=>H p.1 p.2.1 p.2.2) (e:∀t r z,0<r→t∈Set.Ioo (-π) π→G (cyl t r z)=H t r z) : ∫x in cell c,G x=∫t in -π..π,Jc c (H t) := by
  obtain ⟨a,l,m⟩ := geo F hc
  --> a : 0 ≤ ra c;  l : ra c < rb c;  m : za c < zb c
  have M : MeasurePreserving fun p:(ℝ×ℝ)×ℝ=>(!₂[p.1.1,p.1.2,p.2]:Space) := by
    convert! (PiLp.volume_preserving_toLp (Fin 3)).comp ((volume_preserving_piFinSuccAbove (fun _:Fin 3=>ℝ) 2).symm.comp (((MeasurePreserving.id (volume:Measure ℝ)).prod (volume_preserving_finTwoArrow ℝ).symm).comp Measure.measurePreserving_swap)) using 1
    --> ⊢ (fun p => !₂[p.1.1, p.1.2, p.2]) = WithLp.toLp 2 ∘ ⇑(MeasurableEquiv.piFinSuccAbove (fun x => ℝ) 2).symm ∘ Prod.map id ⇑MeasurableEquiv.finTwoArrow.symm ∘ Prod.swap
    ext p k;/-> p : (ℝ × ℝ) × ℝ;  k : Fin 3  ⊢ !₂[p.1.1, p.1.2, p.2].ofLp k = ((WithLp.toLp 2 ∘ …) p).ofLp k -/ fin_cases k <;> rfl
  have A := (HI.self ((integrable_indicator_iff (mcell c)).2 I)).comp M
  --> A : HI (fun x => (cell c).indicator G !₂[x.1.1, x.1.2, x.2]) (∫ (x : Space), (cell c).indicator G x)
  rw [←integral_indicator (mcell c),←A.2];erw [integral_prod _ A.1]
  --> ⊢ ∫ (x : ℝ × ℝ) (y : ℝ), (cell c).indicator G !₂[(x, y).1.1, (x, y).1.2, (x, y).2] = ∫ (t : ℝ) in -π..π, Jc c (H t)
  rw [←integral_comp_polarCoord_symm]
  --> ⊢ ∫ (p : ℝ × ℝ) in polarCoord.target, p.1 • ∫ (y : ℝ), (cell c).indicator G !₂[(↑polarCoord.symm p, y).1.1, (↑polarCoord.symm p, y).1.2, (↑polarCoord.symm p, y).2] = ∫ (t : ℝ) in -π..π, Jc c (H t)
  let K (p:ℝ×ℝ) := p.1*∫z in za c..zb c,H p.2 p.1 z
  trans ∫p in polarCoord.target,(Set.Ico (ra c) (rb c)×ˢSet.univ).indicator K p
  --> ⊢ … = ∫ (p : ℝ × ℝ) in polarCoord.target, (Set.Ico (ra c) (rb c) ×ˢ Set.univ).indicator K p
  · refine setIntegral_congr_fun polarCoord.open_target.measurableSet fun ⟨r,t⟩ ⟨(p:0<r),q⟩=>?_
    --> x✝¹ : ℝ × ℝ;  r t : ℝ;  x✝ : (r, t) ∈ polarCoord.target;  p : 0 < r;  q : (r, t).2 ∈ Set.Ioo (-π) π
    --> ⊢ (r, t).1 • ∫ (y : ℝ), (cell c).indicator G !₂[(↑polarCoord.symm (r, t), y).1.1, (↑polarCoord.symm (r, t), y).1.2, (↑polarCoord.symm (r, t), y).2] = … K (r, t)
    simp only [polarCoord_symm_apply,←cyl_eq]
    --> ⊢ r • ∫ (y : ℝ), (cell c).indicator G (cyl t r y) = (Set.Ico (ra c) (rb c) ×ˢ Set.univ).indicator K (r, t)
    have mm (z) : cyl t r z∈cell c↔r∈Set.Ico (ra c) (rb c)∧z∈Set.Ico (za c) (zb c) := by
      rw [cell,Set.mem_setOf,rad_cyl _ p.le];/-> ⊢ r ∈ Set.Ico (ra c) (rb c) ∧ (cyl t r z).ofLp 2 ∈ Set.Ico (za c) (zb c) ↔ … -/ simp [cyl_eq]
    by_cases h:r∈Set.Ico (ra c) (rb c)
    --> h : r ∈ Set.Ico (ra c) (rb c)
    · rw [Set.indicator_of_mem (by exact ⟨h,trivial⟩)]
      --> ⊢ r • ∫ (y : ℝ), (cell c).indicator G (cyl t r y) = K (r, t)
      simp only [K,smul_eq_mul];rw [intervalIntegral.integral_of_le m.le,←integral_Ico_eq_integral_Ioc,←integral_indicator measurableSet_Ico]
      --> ⊢ r * … = r * ∫ (x : ℝ), (Set.Ico (za c) (zb c)).indicator (H t r) x ∂volume
      simp only [Set.indicator,mm,h,true_and,e t r _ p q];/-> ⊢ (r * ∫ (y : ℝ), if y ∈ Set.Ico (za c) (zb c) then H t r y else 0) = r * ∫ (x : ℝ), if x ∈ Set.Ico (za c) (zb c) then H t r x else 0 ∂volume -/ congr!
    --> h : r ∉ Set.Ico (ra c) (rb c)
    · simp only [Set.indicator,mm,h,Set.mem_prod];/-> ⊢ (r • ∫ (y : ℝ), if False ∧ y ∈ Set.Ico (za c) (zb c) then G (cyl t r y) else 0) = if False ∧ t ∈ Set.univ then K (r, t) else 0 -/ simp
  --> ⊢ ∫ (p : ℝ × ℝ) in polarCoord.target, (Set.Ico (ra c) (rb c) ×ˢ Set.univ).indicator K p = ∫ (t : ℝ) in -π..π, Jc c (H t)
  rw [setIntegral_indicator (measurableSet_Ico.prod .univ),polarCoord_target,Set.prod_inter_prod,Set.inter_univ,Measure.volume_eq_prod,←Measure.prod_restrict]
  --> ⊢ ∫ (x : ℝ × ℝ), K x ∂(volume.restrict (Set.Ioi 0 ∩ Set.Ico (ra c) (rb c))).prod (volume.restrict (Set.Ioo (-π) π)) = ∫ (t : ℝ) in -π..π, Jc c (H t)
  have : (volume:Measure ℝ).restrict (Set.Ioi 0∩Set.Ico (ra c) (rb c))=volume.restrict (Set.Ioc (ra c) (rb c)) := by
    rw [←Measure.restrict_restrict measurableSet_Ioi,Measure.restrict_congr_set Ico_ae_eq_Ioc,Measure.restrict_restrict measurableSet_Ioi,Set.inter_eq_right.2 (show Set.Ioc (ra c) (rb c)⊆Set.Ioi 0 from fun x h=>a.trans_lt h.1)]
  rw [this,Measure.restrict_congr_set Ioo_ae_eq_Ioc,integral_prod_symm]
  --> ⊢ ∫ (y : ℝ) in Set.Ioc (-π) π, ∫ (x : ℝ) in Set.Ioc (ra c) (rb c), K (x, y) = ∫ (t : ℝ) in -π..π, Jc c (H t)
  · simp only [Jc,J,K,intervalIntegral.integral_of_le l.le,intervalIntegral.integral_of_le pp.le]
  --> ⊢ Integrable K ((volume.restrict (Set.Ioc (ra c) (rb c))).prod (volume.restrict (Set.Ioc (-π) π)))
  rw [Measure.prod_restrict]
  --> ⊢ Integrable K ((volume.prod volume).restrict (Set.Ioc (ra c) (rb c) ×ˢ Set.Ioc (-π) π))
  exact (ContinuousOn.integrableOn_compact (isCompact_Icc.prod isCompact_Icc) (Continuous.continuousOn (by unfold K;fun_prop))).mono_set (Set.prod_mono Set.Ioc_subset_Icc_self Set.Ioc_subset_Icc_self)
lemma uniq1 {f:ℕ→ℝ} {n i j:ℕ} {x} (h:∀i<n,f i<f (i+1)) (a:i<n) (b:f i ≤ x) (c:x<f (j+1)) : i ≤ j := by
  induction i with
  --> a : 0 < n;  b : f 0 ≤ x  ⊢ 0 ≤ j
  | zero => omega
  | succ i ih =>
    --> ih : i < n → f i ≤ x → i ≤ j;  a : i + 1 < n;  b : f (i + 1) ≤ x  ⊢ i + 1 ≤ j
    have := ih (by omega) ((h i (by omega)).le.trans b)
    --> this : i ≤ j
    rcases this.eq_or_lt with rfl|l
    --> c : x < f (i + 1);  ih : i < n → f i ≤ x → i ≤ i;  this : i ≤ i  ⊢ i + 1 ≤ i
    · linarith
    --> l : i < j
    · omega
lemma uniq (F:Facts) {c d x} (h:c<nn) (k:d<nn) (a:x∈cell c) (b:x∈cell d) : c=d := by
  obtain ⟨⟨n,-⟩,r,z,-⟩ := F
  --> n : 1 < nr;  r : ∀ i < nr, rr i < rr (i + 1) ∧ 0 ≤ rr i;  z : ∀ i < nz, zz i < zz (i + 1)
  have R := fun i h=>(r i h).1
  --> R : ∀ i < nr, rr i < rr (i + 1)
  have m (c) : c%nr<nr := Nat.mod_lt _ (by omega)
  rw [←Nat.mod_add_div c nr,le_antisymm (uniq1 R (m c) a.1.1 b.1.2) (uniq1 R (m d) b.1.1 a.1.2),le_antisymm (uniq1 z (Nat.div_lt_of_lt_mul h) a.2.1 b.2.2) (uniq1 z (Nat.div_lt_of_lt_mul k) b.2.1 a.2.2),Nat.mod_add_div]
def pcw (f:ℕ→Space→ℝ) (x:Space) := ∑c∈range nn,(cell c).indicator (f c) x
lemma pcw_cases (F:Facts) (x) : (∃c<nn,x∈cell c∧∀f,pcw f x=f c x)∨((∀c<nn,x∉cell c)∧∀f,pcw f x=0) := by
  by_cases h:∃c<nn,x∈cell c
  --> h : ∃ c < nn, x ∈ cell c
  · obtain ⟨c,h,a⟩ := h
    --> c : ℕ;  h : c < nn;  a : x ∈ cell c
    refine .inl ⟨c,h,a,fun f=>?_⟩
    --> f : ℕ → Space → ℝ  ⊢ pcw f x = f c x
    rw [pcw,sum_eq_single_of_mem c (mem_range.2 h) fun d k n=>Set.indicator_of_notMem (fun b=>n (uniq F (mem_range.1 k) h b a)) _,Set.indicator_of_mem a]
  --> h : ¬∃ c < nn, x ∈ cell c
  push Not at h
  --> h : ∀ c < nn, x ∉ cell c
  exact .inr ⟨h,fun f=>sum_eq_zero fun c k=>Set.indicator_of_notMem (h c (mem_range.1 k)) _⟩
lemma pcw_int (F:Facts) (G:ℕ→Space→ℝ) (I:∀c,IntegrableOn (G c) (cell c)) (H:ℕ→ℝ→ℝ→ℝ→ℝ) (ch:∀c,Continuous fun p:ℝ×ℝ×ℝ=>H c p.1 p.2.1 p.2.2) (e:∀c t r z,0<r→t∈Set.Ioo (-π) π→G c (cyl t r z)=H c t r z) : HI (pcw G) (∑c∈range nn,∫t in -π..π,Jc c (H c t)) :=
  HI.sum _ fun c h=>⟨(integrable_indicator_iff (mcell c)).2 (I c),(integral_indicator (mcell c)).trans (icell F (mem_range.1 h) (I c) _ (ch c) (e c))⟩
lemma azi_cyl {t r} (z) (p:0<r) (q:t∈Set.Ioo (-π) π) : azi (cyl t r z)=t := by
  refine Eq.trans ?_ (Complex.arg_mul_cos_add_sin_mul_I p ⟨q.1,q.2.le⟩)
  --> ⊢ azi (cyl t r z) = (↑r * (Complex.cos ↑t + Complex.sin ↑t * Complex.I)).arg
  unfold azi;congr 1;simp [cyl_eq];/-> ⊢ ↑r * Complex.cos ↑t + ↑r * Complex.sin ↑t * Complex.I = ↑r * (Complex.cos ↑t + Complex.sin ↑t * Complex.I) -/ ring
lemma omL (n b c) : MemLp (fun x=>om n b (azi x)) 2 (volume.restrict (cell c)) := by
  have := Fact.mk (fcell c)
  --> this : Fact (volume (cell c) < ⊤)
  refine MemLp.of_bound ((com n b).measurable.comp (Complex.measurable_arg.comp (by fun_prop))).aestronglyMeasurable 1 (.of_forall fun x=>?_)
  --> x : Space  ⊢ ‖om n b (azi x)‖ ≤ 1
  cases b <;> simp [om,abs_sin_le_one,abs_cos_le_one]
def yc (k:ℕ) (i:(_:ℤ)×(ℕ×Bool)) (c:ℕ) := YY k i.1.natAbs i.2.1 c/vol c
def yf (k i) := pcw fun c x=>yc k i c*om i.1 i.2.2 (azi x)
lemma yL (k i) : MemLp (yf k i) 2 := by
  unfold yf pcw
  --> ⊢ MemLp (fun x => ∑ c ∈ range nn, (cell c).indicator ((fun c x => yc k i c * om i.fst i.snd.2 (azi x)) c) x) 2 volume
  exact memLp_finset_sum _ fun c _=>(memLp_indicator_iff_restrict (mcell c)).2 ((omL i.1 i.2.2 c).const_mul (yc k i c))
lemma yN (F:Facts) (k) : ∑i∈IX k,∫x,yf k i x^2=2*π*(NY k 0+2*NY k 1) := by
  have H (i) := ((pcw_int F (fun c x=>yc k i c^2*om i.1 i.2.2 (azi x)^2) (fun c=>(omL _ _ c).integrable_sq.const_mul _) (fun c t _ _=>yc k i c^2*om i.1 i.2.2 t^2) (fun c=>by fun_prop) (fun c t r z p q=>by rw [azi_cyl z p q])).cg (g:=fun x=>yf k i x^2) (fun x=>by rcases pcw_cases F x with ⟨c,-,-,e⟩|⟨-,e⟩ <;> simp [yf,e,mul_pow]) rfl).2
  --> H : ∀ (i : (_ : ℤ) × ℕ × Bool), ∫ (x : Space), (fun x => yf k i x ^ 2) x = ∑ c ∈ range nn, ∫ (t : ℝ) in -π..π, Jc c fun x x_1 => yc k i c ^ 2 * om i.fst i.snd.2 t ^ 2
  trans ∑n∈({-1,0,1}:Finset ℤ),2*π*NY k n.natAbs
  swap;simp;/-> ⊢ 2 * π * NY k 1 + (2 * π * NY k 0 + 2 * π * NY k 1) = 2 * π * (NY k 0 + 2 * NY k 1) -/ ring
  --> ⊢ ∑ i ∈ IX k, ∫ (x : Space), yf k i x ^ 2 = ∑ n ∈ {-1, 0, 1}, 2 * π * NY k n.natAbs
  rw [IX,sum_sigma];refine sum_congr rfl fun n _=>?_
  --> n : ℤ;  x✝ : n ∈ {-1, 0, 1}
  --> ⊢ ∑ s ∈ range (cnt k n.natAbs) ×ˢ univ, ∫ (x : Space), yf k ⟨n, s⟩ x ^ 2 = 2 * π * NY k n.natAbs
  simp only [H,sum_product,NY,mul_sum];sc;rw [sum_comm];refine sum_congr rfl fun c h=>?_
  --> x✝ : x✝¹ ∈ range (cnt k n.natAbs);  c : ℕ;  h : c ∈ range nn
  --> ⊢ (∑ x, ∫ (t : ℝ) in -π..π, Jc c fun x_1 x_2 => yc k ⟨n, (x✝¹, x)⟩ c ^ 2 * om n x t ^ 2) = 2 * π * (YY k n.natAbs x✝¹ c ^ 2 / vol c)
  have v := (geo2 F (mem_range.1 h)).2.2.2.2.1
  --> v : 0 < vol c
  have j (x) : Jc c (fun _ _=>x)=vol c*x := Jcon x
  --> j : ∀ (x : ℝ), (Jc c fun x_1 x_2 => x) = vol c * x
  simp only [j,imul,yc,←mul_sum];rw [Fintype.sum_bool,←iadd (by fun_prop) (by fun_prop)]
  --> ⊢ vol c * ((YY k n.natAbs x✝¹ c / vol c) ^ 2 * ∫ (x : ℝ) in -π..π, om n true x ^ 2 + om n false x ^ 2) = …
  simp [om];field_simp;/-> ⊢ YY k n.natAbs x✝¹ c ^ 2 * (1 + 1) = YY k n.natAbs x✝¹ c ^ 2 * 2 -/ ring
def gr (f:Space→ℝ) (x) := ∑k,pd k f x^2
section
variable {f:Space→ℝ} (a:ContDiff ℝ (⊤:ℕ∞) f) (b:HasCompactSupport f)
include a
lemma cpd (k) : Continuous (pd k f) := (a.continuous_fderiv (by simp)).clm_apply continuous_const
include b
lemma gr_int : Integrable (gr f) := integrable_finset_sum _ fun k _=>((cpd a k).memLp_of_hasCompactSupport (b.fderiv_apply ℝ _)).integrable_sq
def WW (k) := pcw fun c x=>Wc k c (rad x) (x 2)
lemma onebody (F:Facts) {k} (hk:k<2) : ∃v,HI (fun x=>0.9999/2*gr f x+WW k x*f x^2) v∧0 ≤ 2*π*v+∑i∈IX k,(∫x,yf k i x*f x)^2 := by
  have cf := a.continuous
  --> cf : Continuous f
  have cp := cpd a
  --> cp : ∀ (k : Fin 3), Continuous (pd k f)
  have df (x) := (a.differentiable (by simp) x).hasFDerivAt
  --> df : ∀ (x : Space), HasFDerivAt f (fderiv ℝ f x) x
  have Y (i) : ∫x,yf k i x*f x=∑c∈range nn,YY k i.1.natAbs i.2.1 c*Fc i.1 i.2.2 fun t=>Jc c (fun r z=>f (cyl t r z))/vol c := by
    refine ((pcw_int F (fun c x=>yc k i c*om i.1 i.2.2 (azi x)*f x) (fun c=>((omL _ _ c).const_mul _).integrable_mul ((cf.memLp_of_hasCompactSupport (p:=2) b).restrict _)) (fun c t r z=>yc k i c*om i.1 i.2.2 t*f (cyl t r z)) (fun c=>by unfold cyl;fun_prop) (fun c t r z p q=>by rw [azi_cyl z p q])).cg (fun x=>by rcases pcw_cases F x with ⟨c,-,-,e⟩|⟨-,e⟩ <;> simp [yf,e]) ?_).2
    --> ⊢ (∑ c ∈ range nn, …) = ∑ c ∈ range nn, ∫ (t : ℝ) in -π..π, Jc c fun r z => yc k i c * om i.fst i.snd.2 t * f (cyl t r z)
    sc;rw [Fc,←imul];congr 1;ext t;simp only [Jc,Jmul,yc];/-> x✝ : x✝¹ ∈ range nn;  t : ℝ  ⊢ YY k i.fst.natAbs i.snd.1 x✝¹ * (om i.fst i.snd.2 t * ((J (ra x✝¹) (rb x✝¹) (za x✝¹) (zb x✝¹) fun r z => f (cyl t r z)) / vol x✝¹)) = YY k i.fst.natAbs i.snd.1 x✝¹ / vol x✝¹ * om i.fst i.snd.2 t * J (ra x✝¹) (rb x✝¹) (za x✝¹) (zb x✝¹) fun r z => f (cyl t r z) -/ ring
  let g t r z := cos t*pd 0 f (cyl t r z)+sin t*pd 1 f (cyl t r z)
  let e t r z := -sin t*pd 0 f (cyl t r z)+cos t*pd 1 f (cyl t r z)
  have I (c) : Integrable fun x=>Wc k c (rad x) (x 2)*f x^2 := Continuous.integrable_of_hasCompactSupport (by unfold Wc LL rad;fun_prop) (b.comp_left (g:=fun x:ℝ=>x^2) (by simp)).mul_left
  have I2 : Integrable fun x=>0.9999/2*gr f x+WW k x*f x^2 := by
    refine ((gr_int a b).const_mul _).add ((integrable_finset_sum (range nn) fun c _=>(I c).indicator (mcell c)).congr (.of_forall fun x=>?_))
    --> x : Space
    --> ⊢ (fun a => ∑ i ∈ range nn, (cell i).indicator (fun x => Wc k i (rad x) (x.ofLp 2) * f x ^ 2) a) x = (fun x => WW k x * f x ^ 2) x
    simp only [WW,pcw,sum_mul,Set.indicator_mul_left]
  refine ⟨_,.self I2,?_⟩
  --> ⊢ 0 ≤ (2 * π * ∫ (x : Space), …) + …
  have H := (pcw_int F (fun c x=>0.9999/2*gr f x+Wc k c (rad x) (x 2)*f x^2) (fun c=>(((gr_int a b).const_mul _).add (I c)).integrableOn) (fun c t r z=>0.9999/2*(g t r z^2+pd 2 f (cyl t r z)^2+e t r z^2)+Wc k c r z*f (cyl t r z)^2) (fun c=>by unfold g e Wc LL cyl;fun_prop) (fun c t r z p q=>by
    --> c : ℕ;  t r z : ℝ;  p : 0 < r;  q : t ∈ Set.Ioo (-π) π
    --> ⊢ 0.9999 / 2 * gr f (cyl t r z) + Wc k c (rad (cyl t r z)) ((cyl t r z).ofLp 2) * f (cyl t r z) ^ 2 = 0.9999 / 2 * (g t r z ^ 2 + pd 2 f (cyl t r z) ^ 2 + e t r z ^ 2) + Wc k c r z * f (cyl t r z) ^ 2
    rw [rad_cyl _ p.le,show cyl t r z 2=z by simp [cyl_eq]];congr 2
    --> ⊢ gr f (cyl t r z) = g t r z ^ 2 + pd 2 f (cyl t r z) ^ 2 + e t r z ^ 2
    simp only [gr,g,e,Fin.sum_univ_three];linear_combination (-pd 0 f (cyl t r z)^2-pd 1 f (cyl t r z)^2)*sin_sq_add_cos_sq t)).le (.self I2) (.of_forall fun x=>by
    --> x : Space  ⊢ pcw (fun c x => 0.9999 / 2 * gr f x + Wc k c (rad x) (x.ofLp 2) * f x ^ 2) x ≤ …
    rcases pcw_cases F x with ⟨c,-,-,e⟩|⟨-,e⟩ <;> simp only [WW,e,le_refl]
    --> e : ∀ (f : ℕ → Space → ℝ), pcw f x = 0  ⊢ 0 ≤ 0.9999 / 2 * gr f x + 0 * f x ^ 2
    unfold gr;/-> ⊢ 0 ≤ 0.9999 / 2 * ∑ k, pd k f x ^ 2 + 0 * f x ^ 2 -/ positivity)
  --> H : (∑ c ∈ range nn, ∫ (t : ℝ) in -π..π, Jc c fun r z => 0.9999 / 2 * (g t r z ^ 2 + pd 2 f (cyl t r z) ^ 2 + e t r z ^ 2) + Wc k c r z * f (cyl t r z) ^ 2) ≤ ∫ (x : Space), 0.9999 / 2 * gr f x + WW k x * f x ^ 2
  have W := wirt F hk (f:=fun c t=>Jc c (fun r z=>f (cyl t r z))/vol c) (g:=fun c t=>Jc c (fun r z=>r*e t r z)/vol c) (fun c t=>by
    --> c : ℕ;  t : ℝ
    --> ⊢ HasDerivAt (fun t => (Jc c fun r z => f (cyl t r z)) / vol c) ((Jc c fun r z => r * e t r z) / vol c) t
    refine HasDerivAt.div_const ?_ _
    --> ⊢ HasDerivAt (fun t => Jc c fun r z => f (cyl t r z)) (Jc c fun r z => r * e t r z) t
    refine dpar (f:=fun t r=>r*∫z in za c..zb c,f (cyl t r z)) (g:=fun t r=>r*∫z in za c..zb c,r*e t r z) (by unfold cyl;fun_prop) (by unfold e cyl;fun_prop) (fun t r=>HasDerivAt.const_mul r ?_) _ _ t
    --> r : ℝ
    --> ⊢ HasDerivAt (fun x => ∫ (z : ℝ) in za c..zb c, f (cyl x r z)) (∫ (z : ℝ) in za c..zb c, r * e t r z) t
    refine dpar (f:=fun t z=>f (cyl t r z)) (g:=fun t z=>r*e t r z) (by unfold cyl;fun_prop) (by unfold e cyl;fun_prop) (fun t z=>?_) _ _ t
    --> z : ℝ  ⊢ HasDerivAt (fun x => f (cyl x r z)) (r * e t r z) t
    exact ((df (cyl t r z)).comp_hasDerivAt t (((((hasDerivAt_cos t).smul_const (ev 0)).add ((hasDerivAt_sin t).smul_const (ev 1))).const_smul r).add_const (z•ev 2))).congr_deriv (by simp only [map_smul,map_add];rfl)) (fun c=>by unfold Jc J e cyl;fun_prop) (fun c=>by simp [cyl])
  --> W : 0 ≤ (2 * π * ∫ (t : ℝ) in -π..π, QQ k (fun x => (Jc x fun r z => f (cyl t r z)) / vol x) fun x => (Jc x fun r z => r * e t r z) / vol x) + ∑ i ∈ IX k, (∑ c ∈ range nn, YY k i.fst.natAbs i.snd.1 c * Fc i.fst i.snd.2 fun t => (Jc c fun r z => f (cyl t r z)) / vol c) ^ 2
  simp only [Y]
  --> ⊢ 0 ≤ … + ∑ x ∈ IX k, (∑ c ∈ range nn, YY k x.fst.natAbs x.snd.1 c * Fc x.fst x.snd.2 fun t => (Jc c fun r z => f (cyl t r z)) / vol c) ^ 2
  refine W.trans (add_le_add (mul_le_mul_of_nonneg_left (le_trans ?_ H) (by positivity)) le_rfl)
  --> ⊢ (∫ (t : ℝ) in -π..π, QQ k (fun x => (Jc x fun r z => f (cyl t r z)) / vol x) fun x => (Jc x fun r z => r * e t r z) / vol x) ≤ ∑ c ∈ range nn, ∫ (t : ℝ) in -π..π, Jc c fun r z => 0.9999 / 2 * (g t r z ^ 2 + pd 2 f (cyl t r z) ^ 2 + e t r z ^ 2) + Wc k c r z * f (cyl t r z) ^ 2
  clear W H Y
  rw [←intervalIntegral.integral_finset_sum fun c _=>Continuous.intervalIntegrable (by unfold Jc J g e Wc LL cyl;fun_prop) _ _]
  --> ⊢ … ≤ ∫ (x : ℝ) in -π..π, ∑ i ∈ range nn, Jc i fun r z => 0.9999 / 2 * (g x r z ^ 2 + pd 2 f (cyl x r z) ^ 2 + e x r z ^ 2) + Wc k i r z * f (cyl x r z) ^ 2
  refine imono pp.le (fun t _ _=>?_) (by unfold QQ Jc J e cyl;fun_prop) (by unfold Jc J g e Wc LL cyl;fun_prop)
  --> t : ℝ;  x✝¹ : -π ≤ t;  x✝ : t ≤ π
  --> ⊢ (QQ k … …) ≤ ∑ i ∈ range nn, Jc i fun r z => 0.9999 / 2 * (g t r z ^ 2 + pd 2 f (cyl t r z) ^ 2 + e t r z ^ 2) + Wc k i r z * f (cyl t r z) ^ 2
  refine plane F hk _ (g t) _ (e t) (by unfold cyl;fun_prop) (by unfold g cyl;fun_prop) (by unfold cyl;fun_prop) (by unfold e cyl;fun_prop) (fun z r=>?_) (fun r z=>?_)
  --> z r : ℝ  ⊢ HasDerivAt (fun x => f (cyl t x z)) (g t r z) r
  · exact ((df (cyl t r z)).comp_hasDerivAt r (((hasDerivAt_id' r).smul_const (cos t•ev 0+sin t•ev 1)).add_const (z•ev 2))).congr_deriv (by simp only [one_smul,map_smul,map_add];/-> ⊢ cos t • (fderiv ℝ f (cyl t r z)) (ev 0) + sin t • (fderiv ℝ f (cyl t r z)) (ev 1) = g t r z -/ rfl)
  --> r z : ℝ  ⊢ HasDerivAt (fun z => f (cyl t r z)) (pd 2 f (cyl t r z)) z
  · exact ((df (cyl t r z)).comp_hasDerivAt z (((hasDerivAt_id' z).smul_const (ev 2)).const_add (r•(cos t•ev 0+sin t•ev 1)))).congr_deriv (by simp only [one_smul];/-> ⊢ (fderiv ℝ f (cyl t r z)) (ev 2) = pd 2 f (cyl t r z) -/ rfl)
lemma pd_zero (k) : HI (pd k f) 0 := by
  have I : Integrable (pd k f) := (cpd a k).integrable_of_hasCompactSupport (b.fderiv_apply ℝ _)
  refine ⟨I,?_⟩
  --> ⊢ ∫ (x : Space), pd k f x = 0
  simpa [pd] using integral_mul_fderiv_eq_neg_fderiv_mul_of_integrable (μ:=volume) (f:=fun _=>(1:ℝ)) (g:=f) (v:=EuclideanSpace.single k 1) (by simp) (by simp only [one_mul];exact I) (by simpa using a.continuous.integrable_of_hasCompactSupport b) (by simp) (fun x _=>a.differentiable (by simp) x)
def sing (r:ℝ) := max 0 (1/r-400000)
omit a b in
lemma sing_int {α} [MeasureSpace α] {r g:α→ℝ} (m:Measurable r) (k:Measurable g) (p:∀x,0 ≤ r x) (I:Integrable fun x=>1/r x*g x^2) : Integrable fun x=>sing (r x)*g x^2 := by
  refine I.mono' (Measurable.aestronglyMeasurable (by unfold sing;fun_prop)) (.of_forall fun x=>?_)
  --> x : α  ⊢ ‖sing (r x) * g x ^ 2‖ ≤ 1 / r x * g x ^ 2
  have := p x
  --> this : 0 ≤ r x
  unfold sing;rw [norm_of_nonneg (by positivity)]
  --> ⊢ max 0 (1 / r x - 400000) * g x ^ 2 ≤ 1 / r x * g x ^ 2
  exact mul_le_mul_of_nonneg_right (max_le (by positivity) (by linarith)) (sq_nonneg _)
open Filter Topology in
lemma hardy (R:Space) : 0 ≤ ∫x,1/400000*gr f x-sing ‖x-R‖*f x^2 := by
  have cf := a.continuous
  --> cf : Continuous f
  have I := sing_int (r:=fun x=>‖x-R‖) (by fun_prop) cf.measurable (fun _=>norm_nonneg _) (dom ((gs_nuc one_pos 0 R).cg (fun x=>mul_comm _ _) rfl).1 (by unfold gs;fun_prop) (gs_pos one_pos 0) cf b)
  --> I : Integrable (fun x => sing ‖x - R‖ * f x ^ 2) volume
  have B (δ:ℝ) (p:0<δ) (x:Space) : ‖‖x-R‖^2/(‖x-R‖^2+δ)‖ ≤ 1 := by rw [norm_of_nonneg (by positivity),div_le_one (by positivity)];/-> ⊢ ‖x - R‖ ^ 2 ≤ ‖x - R‖ ^ 2 + δ -/ linarith
  have M (δ:ℝ) : AEStronglyMeasurable (fun x:Space=>‖x-R‖^2/(‖x-R‖^2+δ)) volume := Measurable.aestronglyMeasurable (by fun_prop)
  rw [integral_sub ((gr_int a b).const_mul _) I,sub_nonneg]
  --> ⊢ ∫ (a : Space), sing ‖a - R‖ * f a ^ 2 ≤ ∫ (a : Space), 1 / 400000 * gr f a
  refine le_of_tendsto (tendsto_integral_filter_of_dominated_convergence (l:=𝓝[>] (0:ℝ)) (F:=fun δ x=>‖x-R‖^2/(‖x-R‖^2+δ)*(sing ‖x-R‖*f x^2)) _ (.of_forall fun δ=>(M δ).mul I.1) (eventually_nhdsWithin_of_forall fun δ p=>.of_forall fun x=>?_) I.norm (.of_forall fun x=>?_)) (eventually_nhdsWithin_of_forall fun δ (p:0<δ)=>?_)
  --> δ : ℝ;  p : δ ∈ Set.Ioi 0;  x : Space
  --> ⊢ ‖‖x - R‖ ^ 2 / (‖x - R‖ ^ 2 + δ) * (sing ‖x - R‖ * f x ^ 2)‖ ≤ ‖sing ‖x - R‖ * f x ^ 2‖
  · rw [norm_mul];/-> ⊢ ‖‖x - R‖ ^ 2 / (‖x - R‖ ^ 2 + δ)‖ * ‖sing ‖x - R‖ * f x ^ 2‖ ≤ ‖sing ‖x - R‖ * f x ^ 2‖ -/ exact mul_le_of_le_one_left (norm_nonneg _) (B δ p x)
  --> x : Space
  --> ⊢ Tendsto (fun n => ‖x - R‖ ^ 2 / (‖x - R‖ ^ 2 + n) * (sing ‖x - R‖ * f x ^ 2)) (𝓝[>] 0) (𝓝 (sing ‖x - R‖ * f x ^ 2))
  · by_cases h:‖x-R‖=0
    --> h : ‖x - R‖ = 0
    · simp [h,sing]
    --> h : ¬‖x - R‖ = 0
    have n : ‖x-R‖^2+0≠0 := by simpa using h
    have C : ContinuousAt (fun δ=>‖x-R‖^2/(‖x-R‖^2+δ)*(sing ‖x-R‖*f x^2)) 0 := by fun_prop (disch:=exact n)
    simpa [h] using C.tendsto.mono_left (nhdsWithin_le_nhds (s:=Set.Ioi 0))
  --> δ : ℝ;  p : 0 < δ
  --> ⊢ ∫ (a : Space), ‖a - R‖ ^ 2 / (‖a - R‖ ^ 2 + δ) * (sing ‖a - R‖ * f a ^ 2) ≤ ∫ (a : Space), 1 / 400000 * gr f a
  let X (k:Fin 3) (x:Space) := (x k-R k)*(‖x-R‖^2+δ)⁻¹*f x*f x
  have Z (k) := pd_zero (f:=X k) ((((show ContDiff ℝ (⊤:ℕ∞) fun x:Space=>x k-R k by fun_prop).mul ((((contDiff_id.sub contDiff_const).norm_sq ℝ).add contDiff_const).inv fun x=>by positivity)).mul a).mul a) b.mul_left k
  --> Z : ∀ (k : Fin 3), HI (pd k (X k)) 0
  refine ((HI.self (I.bdd_mul (M δ) (.of_forall (B δ p)))).le ((HI.self ((gr_int a b).const_mul (1/400000))).sub ((HI.sum univ fun k _=>Z k).mul (-1/800000))) (.of_forall fun x=>?_)).trans (by simp)
  --> x : Space
  --> ⊢ ‖x - R‖ ^ 2 / (‖x - R‖ ^ 2 + δ) * (sing ‖x - R‖ * f x ^ 2) ≤ 1 / 400000 * gr f x - -1 / 800000 * ∑ i, pd i (X i) x
  have q : 0<‖x-R‖^2+δ := by positivity
  have D (k) : pd k (X k) x=((‖x-R‖^2+δ)⁻¹-2*(x k-R k)^2*(‖x-R‖^2+δ)⁻¹^2)*f x^2+2*(x k-R k)*(‖x-R‖^2+δ)⁻¹*f x*pd k f x := by
    have d := (a.differentiable (by simp) x).hasFDerivAt
    --> d : HasFDerivAt f (fderiv ℝ f x) x
    have E : HasFDerivAt (X k) _ x := ((((EuclideanSpace.proj (𝕜:=ℝ) k).hasFDerivAt.sub_const (R k)).mul ((hasDerivAt_inv q.ne').comp_hasFDerivAt x (((hasFDerivAt_id (𝕜:=ℝ) x).sub_const R).norm_sq.add_const δ))).mul d).mul d
    simp [pd,E.fderiv,EuclideanSpace.inner_single_right];ring
  have u0 := inv_pos.2 q
  --> u0 : 0 < (‖x - R‖ ^ 2 + δ)⁻¹
  have u1 : ‖x-R‖^2*(‖x-R‖^2+δ)⁻¹ ≤ 1 := (le_abs_self _).trans (B δ p x)
  have S : sing ‖x-R‖*‖x-R‖^2 ≤ 1/1600000 := by
    generalize ‖x-R‖=r
    --> r : ℝ  ⊢ sing r * r ^ 2 ≤ 1 / 1600000
    rw [sing,max_mul_of_nonneg _ _ (sq_nonneg _)];refine max_le (by norm_num) ?_
    --> ⊢ (1 / r - 400000) * r ^ 2 ≤ 1 / 1600000
    have : 1/r*r^2=r := by by_cases h:r=0;simp [h];/-> h : ¬r = 0 -/ field_simp
    linarith [sq_nonneg (r-1/800000)]
  simp only [D,gr,Fin.sum_univ_three];rw [div_eq_mul_inv (‖x-R‖^2)]
  generalize (‖x-R‖^2+δ)⁻¹=u at u0 u1 ⊢
  --> u : ℝ;  u0 : 0 < u;  u1 : ‖x - R‖ ^ 2 * u ≤ 1  ⊢ (long)
  simp only [nsq,PiLp.sub_apply] at S u1 ⊢
  --> S : sing ‖x - R‖ * ((x.ofLp 0 - R.ofLp 0) ^ 2 + (x.ofLp 1 - R.ofLp 1) ^ 2 + (x.ofLp 2 - R.ofLp 2) ^ 2) ≤ 1 / 1600000
  --> u1 : ((x.ofLp 0 - R.ofLp 0) ^ 2 + (x.ofLp 1 - R.ofLp 1) ^ 2 + (x.ofLp 2 - R.ofLp 2) ^ 2) * u ≤ 1
  --> ⊢ (long)
  have Q (k) := sq_nonneg (pd k f x+(x k-R k)*u*f x/2)
  --> Q : ∀ (k : Fin 3), 0 ≤ (pd k f x + (x.ofLp k - R.ofLp k) * u * f x / 2) ^ 2  ⊢ (long)
  linarith [Q 0,Q 1,Q 2,mul_le_mul_of_nonneg_left S (show 0 ≤ u*f x^2 by positivity),mul_le_mul_of_nonneg_left u1 (show 0 ≤ u*f x^2 by positivity)]
end
end
noncomputable section
open MeasureTheory Real Finset Numerics Function
lemma chord_le {l h r:ℝ} (a:1/400000 ≤ l) (r0:0<r) (b:r ≤ h) (c:l ≤ max (1/400000) r) : 1/r-sing r ≤ (l^2+l*h+h^2-r^2)/(l*h*(l+h)) := by
  have l0 : 0<l := by linarith
  have h0 : 0<h := by linarith
  rcases le_or_gt l r with k|k
  --> k : l ≤ r
  · refine (sub_le_self _ (le_max_left _ _)).trans ?_
    --> ⊢ 1 / r ≤ (l ^ 2 + l * h + h ^ 2 - r ^ 2) / (l * h * (l + h))
    rw [div_le_div_iff₀ r0 (by positivity)]
    --> ⊢ 1 * (l * h * (l + h)) ≤ (l ^ 2 + l * h + h ^ 2 - r ^ 2) * r
    linarith [mul_nonneg (mul_nonneg (sub_nonneg.2 k) (sub_nonneg.2 b)) (show 0 ≤ r+l+h by positivity)]
  --> k : r < l
  · have e : l=1/400000 := le_antisymm ((le_max_iff.1 c).resolve_right k.not_ge) a
    trans 400000
    --> ⊢ 1 / r - sing r ≤ 400000
    · have : 1/r-400000 ≤ sing r := le_max_right _ _
      linarith
    --> ⊢ 400000 ≤ (l ^ 2 + l * h + h ^ 2 - r ^ 2) / (l * h * (l + h))
    rw [le_div_iff₀ (by positivity)];subst e;/-> a : 1 / 400000 ≤ 1 / 400000;  c : 1 / 400000 ≤ max (1 / 400000) r;  l0 : 0 < 1 / 400000;  k : r < 1 / 400000  ⊢ 400000 * (1 / 400000 * h * (1 / 400000 + h)) ≤ (1 / 400000) ^ 2 + 1 / 400000 * h + h ^ 2 - r ^ 2 -/ nlinarith
lemma inv_tan {r s:ℝ} (a:0<r) (b:0<s) : 1/s-(r^2-s^2)/(2*s^3) ≤ 1/r := by
  rw [←sub_nonneg];exact (show 0 ≤ (r-s)^2*(r+2*s)/(2*r*s^3) by positivity).trans_eq (by field_simp;ring)
lemma dax (x p) : ‖x-ax p‖^2=rad x^2+(x 2-p)^2 := by rw [nsq,rad2];simp [ax]
def UO (k:ℕ) (s:ℝ) (x:Space) := ∑i∈range (nq k),qq k i*Kc (s+qs k i) x (ax (qz k i))-Kc (s+s) x x/2
def VR (k:ℕ) (x:Space) := ∑a∈range 4,(max (Ze k a) 0*sing ‖x-ax (RR a)‖-Ze k a*(1/‖x-ax (RR a)‖))
lemma cover {f:ℕ→ℝ} {x} (a:f 0 ≤ x) (n) (b:x<f n) : ∃i<n,f i ≤ x∧x<f (i+1) := by
  induction n with
  | zero => linarith
  | succ n ih =>
    rcases le_or_gt (f n) x with h|h
    · exact ⟨n,by omega,h,b⟩
    obtain ⟨i,l,e⟩ := ih h;exact ⟨i,by omega,e⟩
lemma KKt_eq (k c i) : KKt k c i=KK (sm k c+qs k i) (dd c (qz k i)) := rfl
lemma KDt_eq (k c i) : KDt k c i=KD (sm k c+qs k i) (dd c (qz k i)) := rfl
lemma minor (F:Facts) {k} (hk:k<2) (x) (ne:∀a,x≠ax (RR a)) : ∃s,0<s∧WW k x+rho k ≤ UO k s x+VR k x := by
  have Q := fun i (h:i∈range (nq k))=>F.2.2.2.1 k hk i (mem_range.1 h)
  --> Q : ∀ i ∈ range (nq k), 0 < qs k i ∧ 0 ≤ qq k i
  have r0 (a) := norm_sub_pos_iff.2 (ne a)
  --> r0 : ∀ (a : ℕ), 0 < ‖x - ax (RR a)‖
  rcases pcw_cases F x with ⟨c,hc,⟨⟨r1,r2⟩,z1,z2⟩,e⟩|⟨out,e⟩
  --> c : ℕ;  hc : c < nn;  e : ∀ (f : ℕ → Space → ℝ), pcw f x = f c x;  r1 : ra c ≤ rad x
  --> r2 : rad x < rb c;  z1 : za c ≤ x.ofLp 2;  z2 : x.ofLp 2 < zb c
  · have s0 := (F.2.2.2.2.1 k hk c hc).1
    --> s0 : 0 < sm k c
    refine ⟨_,s0,?_⟩
    --> ⊢ WW k x + rho k ≤ UO k (sm k c) x + VR k x
    let z := x 2-zc c
    let y := rad x^2-uc c+z^2
    have d (p) : ‖x-ax p‖^2=dd c p+(y+2*(zc c-p)*z) := by simp only [dax,dd,y,z];/-> ⊢ rad x ^ 2 + (x.ofLp 2 - p) ^ 2 = uc c + (zc c - p) ^ 2 + (rad x ^ 2 - uc c + (x.ofLp 2 - zc c) ^ 2 + 2 * (zc c - p) * (x.ofLp 2 - zc c)) -/ ring
    have A : aff k c 1 0 0+aff k c 0 1 0*y+aff k c 0 0 1*z ≤ VR k x := by
      simp only [aff,sum_mul,←sum_add_distrib];refine sum_le_sum fun a _=>?_
      --> a : ℕ;  x✝ : a ∈ range 4  ⊢ (long)
      have r := r0 a
      --> r : 0 < ‖x - ax (RR a)‖  ⊢ (long)
      generalize RR a=p at r ⊢
      --> p : ℝ;  r : 0 < ‖x - ax p‖  ⊢ (long)
      have d0 : 0<dd c p := by have := (geo2 F hc).2.2.2.2.2;unfold dd;/-> this : 0 < uc c  ⊢ 0 < uc c + (zc c - p) ^ 2 -/ positivity
      have T := inv_tan r (sqrt_pos.2 d0)
      --> T : 1 / √(dd c p) - (‖x - ax p‖ ^ 2 - √(dd c p) ^ 2) / (2 * √(dd c p) ^ 3) ≤ 1 / ‖x - ax p‖  ⊢ (long)
      have C : 1/‖x-ax p‖-sing ‖x-ax p‖ ≤ (lo c p^2+lo c p*hi c p+hi c p^2-‖x-ax p‖^2)/(lo c p*hi c p*(lo c p+hi c p)) := by
        refine chord_le (le_max_left _ _) r (le_sqrt_of_sq_le ?_) (max_le_max le_rfl (sqrt_le_iff.2 ⟨r.le,?_⟩)) <;> rw [dax] <;> apply add_le_add
        --> ⊢ rad x ^ 2 ≤ rb c ^ 2
        · exact pow_le_pow_left₀ (rad0 x) r2.le 2
        --> ⊢ (x.ofLp 2 - p) ^ 2 ≤ max (zb c - p) (p - za c) ^ 2
        · apply sq_le_sq' <;> linarith [le_max_left (zb c-p) (p-za c),le_max_right (zb c-p) (p-za c)]
        --> ⊢ ra c ^ 2 ≤ rad x ^ 2
        · exact pow_le_pow_left₀ (geo F hc).1 r1 2
        --> ⊢ max 0 (max (za c - p) (p - zb c)) ^ 2 ≤ (x.ofLp 2 - p) ^ 2
        · rw [←sq_abs (x 2-p)];/-> ⊢ max 0 (max (za c - p) (p - zb c)) ^ 2 ≤ |x.ofLp 2 - p| ^ 2 -/ refine pow_le_pow_left₀ (le_max_left _ _) (max_le (abs_nonneg _) (max_le ?_ ?_)) 2 <;> linarith [le_abs_self (x 2-p),neg_abs_le (x 2-p)]
      rw [sq_sqrt d0.le] at T
      --> T : 1 / √(dd c p) - (‖x - ax p‖ ^ 2 - dd c p) / (2 * √(dd c p) ^ 3) ≤ 1 / ‖x - ax p‖  ⊢ (long)
      rw [d] at T C
      --> T : 1 / √(dd c p) - (dd c p + (y + 2 * (zc c - p) * z) - dd c p) / (2 * √(dd c p) ^ 3) ≤ 1 / ‖x - ax p‖
      --> C : 1 / ‖x - ax p‖ - sing ‖x - ax p‖ ≤ (… - (dd c p + (y + 2 * (zc c - p) * z))) / …  ⊢ (long)
      unfold chord
      linear_combination mul_le_mul_of_nonneg_left T (le_max_right (-Ze k a) 0)+mul_le_mul_of_nonneg_left C (le_max_right (Ze k a) 0)-(1/‖x-ax p‖)*max_zero_sub_max_neg_zero_eq_self (Ze k a)
    have B : (∑i∈range (nq k),qq k i*KK (sm k c+qs k i) (dd c (qz k i)))+(∑i∈range (nq k),qq k i*KD (sm k c+qs k i) (dd c (qz k i)))*y+(∑i∈range (nq k),qq k i*KD (sm k c+qs k i) (dd c (qz k i))*(2*(zc c-qz k i)))*z ≤ ∑i∈range (nq k),qq k i*Kc (sm k c+qs k i) x (ax (qz k i)) := by
      simp only [sum_mul,←sum_add_distrib];refine sum_le_sum fun i h=>?_
      --> i : ℕ;  h : i ∈ range (nq k)  ⊢ … + … * y + … * z ≤ …
      rw [Kc_eq (add_pos s0 (Q i h).1)]
      --> ⊢ … ≤ qq k i * KK (sm k c + qs k i) (‖x - ax (qz k i)‖ ^ 2)
      refine Eq.trans_le ?_ (mul_le_mul_of_nonneg_left (KK_tan _ (dd c (qz k i)) _) (Q i h).2)
      --> ⊢ … = qq k i * (KK (sm k c + qs k i) (dd c (qz k i)) + KD (sm k c + qs k i) (dd c (qz k i)) * (‖x - ax (qz k i)‖ ^ 2 - dd c (qz k i)))
      rw [d];/-> ⊢ … = qq k i * (… + … * (dd c (qz k i) + (y + 2 * (zc c - qz k i) * z) - dd c (qz k i))) -/ ring
    have C : min (WB k c) 0*(hz c^2/4) ≤ WB k c*z^2 := (mul_le_mul_of_nonpos_left (by simp only [z,zc,hz];linarith [mul_nonneg (sub_nonneg.2 z1) (sub_nonneg.2 z2.le)]) (min_le_right _ _)).trans (mul_le_mul_of_nonneg_right (min_le_left _ _) (sq_nonneg z))
    rw [WW,e,UO,Kc_eq (add_pos s0 s0),sub_self,norm_zero,zero_pow two_ne_zero]
    --> ⊢ Wc k c (rad x) (x.ofLp 2) + rho k ≤ ∑ i ∈ range (nq k), qq k i * Kc (sm k c + qs k i) x (ax (qz k i)) - KK (sm k c + sm k c) 0 / 2 + VR k x
    simp only [Wc,LL,WA,WB,WC,KKt_eq,KDt_eq,y,z,uc,zc] at A B C ⊢
    --> A : aff k c 1 0 0 + aff k c 0 1 0 * (rad x ^ 2 - (ra c ^ 2 + rb c ^ 2) / 2 + (x.ofLp 2 - (za c + zb c) / 2) ^ 2) + aff k c 0 0 1 * (x.ofLp 2 - (za c + zb c) / 2) ≤ VR k x
    --> B : … + … * (rad x ^ 2 - (ra c ^ 2 + rb c ^ 2) / 2 + (x.ofLp 2 - (za c + zb c) / 2) ^ 2) + (∑ i ∈ range (nq k), … * (2 * ((za c + zb c) / 2 - qz k i))) * (x.ofLp 2 - (za c + zb c) / 2) ≤ …
    --> C : min (aff k c 0 1 0 + ∑ i ∈ range (nq k), qq k i * KD (sm k c + qs k i) (dd c (qz k i))) 0 * (hz c ^ 2 / 4) ≤ (aff k c 0 1 0 + ∑ i ∈ range (nq k), qq k i * KD (sm k c + qs k i) (dd c (qz k i))) * (x.ofLp 2 - (za c + zb c) / 2) ^ 2
    --> ⊢ (long)
    linear_combination A+B+C
  --> out : ∀ c < nn, x ∉ cell c;  e : ∀ (f : ℕ → Space → ℝ), pcw f x = 0
  refine ⟨10^10/2,by norm_num,?_⟩
  --> ⊢ WW k x + rho k ≤ UO k (10 ^ 10 / 2) x + VR k x
  obtain ⟨⟨n1,-,g0,g1,g2,g3⟩,-,-,-,-,-,-,-,P,-⟩ := F
  --> n1 : 1 < nr;  g0 : rr 0 = 0;  g1 : 20010 ≤ rr nr;  g2 : zz 0 ≤ -20010;  g3 : 20010 ≤ zz nz
  --> P : ∀ k < 2, cnt k 2 = 0 ∧ rho k ≤ -11e-4 ∧ ∑ a ∈ range 4, max (Ze k a) 0 ≤ 20
  obtain ⟨-,p1,p2⟩ := P k hk
  --> p1 : rho k ≤ -11e-4;  p2 : ∑ a ∈ range 4, max (Ze k a) 0 ≤ 20
  have far (a) : 20000 ≤ ‖x-ax (RR a)‖ := by
    by_contra! h
    --> h : ‖x - ax (RR a)‖ < 20000  ⊢ False
    have d := dax x (RR a)
    --> d : ‖x - ax (RR a)‖ ^ 2 = rad x ^ 2 + (x.ofLp 2 - RR a) ^ 2
    have h2 := pow_le_pow_left₀ (norm_nonneg _) h.le 2
    --> h2 : ‖x - ax (RR a)‖ ^ 2 ≤ 20000 ^ 2
    have r := abs_le_of_sq_le_sq' (a:=rad x) (b:=20000) (by linarith [sq_nonneg (x 2-RR a)]) (by norm_num)
    --> r : -20000 ≤ rad x ∧ rad x ≤ 20000
    have z := abs_le_of_sq_le_sq' (a:=x 2-RR a) (b:=20000) (by linarith [sq_nonneg (rad x)]) (by norm_num)
    --> z : -20000 ≤ x.ofLp 2 - RR a ∧ x.ofLp 2 - RR a ≤ 20000
    have R : -6 ≤ RR a∧RR a ≤ 6 := by unfold RR;/-> ⊢ (-6 ≤ if a = 0 then -5.657 else if a = 1 then -1.921 else if a = 2 then 2.648 else 0.43) ∧ (if a = 0 then -5.657 else if a = 1 then -1.921 else if a = 2 then 2.648 else 0.43) ≤ 6 -/ split_ifs <;> norm_num
    obtain ⟨i,hi,u⟩ := cover (f:=rr) (g0.trans_le (rad0 x)) nr (by linarith)
    --> i : ℕ;  hi : i < nr;  u : rr i ≤ rad x ∧ rad x < rr (i + 1)
    obtain ⟨j,hj,v⟩ := cover (f:=zz) (x:=x 2) (by linarith) nz (by linarith)
    --> j : ℕ;  hj : j < nz;  v : zz j ≤ x.ofLp 2 ∧ x.ofLp 2 < zz (j + 1)
    refine out (i+nr*j) (by have := Nat.mul_le_mul_left nr (show j+1 ≤ nz from hj);unfold nn;linarith) ?_
    --> ⊢ x ∈ cell (i + nr * j)
    simp [cell,ra,rb,za,zb,Nat.mod_eq_of_lt hi,Nat.add_mul_div_left _ _ (by omega:0<nr),Nat.div_eq_of_lt hi,u,v]
  have A : (∑a∈range 4,max (Ze k a) 0)*(-1/20000) ≤ VR k x := by
    rw [sum_mul];refine sum_le_sum fun a _=>?_
    --> a : ℕ;  x✝ : a ∈ range 4
    --> ⊢ max (Ze k a) 0 * (-1 / 20000) ≤ max (Ze k a) 0 * sing ‖x - ax (RR a)‖ - Ze k a * (1 / ‖x - ax (RR a)‖)
    have := mul_le_mul (le_max_left (Ze k a) 0) (one_div_le_one_div_of_le (by norm_num) (far a)) (by positivity) (by positivity)
    --> this : Ze k a * (1 / ‖x - ax (RR a)‖) ≤ max (Ze k a) 0 * (1 / 20000)
    have : 0 ≤ max (Ze k a) 0*sing ‖x-ax (RR a)‖ := by unfold sing;/-> ⊢ 0 ≤ max (Ze k a) 0 * max 0 (1 / ‖x - ax (RR a)‖ - 400000) -/ positivity
    linarith
  have B := sum_nonneg fun i h=>mul_nonneg (Q i h).2 (Kc_pos (add_pos (show (0:ℝ)<10^10/2 by norm_num) (Q i h).1) x (ax (qz k i))).le
  --> B : 0 ≤ ∑ i ∈ range (nq k), qq k i * Kc (10 ^ 10 / 2 + qs k i) x (ax (qz k i))
  have C : Kc (10^10/2+10^10/2) x x ≤ 2/1/10^5 := by
    rw [Kc_eq (by norm_num),KK,B0_eq,show (10^10/2+10^10/2:ℝ)=(10^5)^2 by norm_num,sqrt_sq (by norm_num),show boys 0 _=1 by simp [boys],mul_one]
    --> ⊢ 2 / √π / 10 ^ 5 ≤ 2 / 1 / 10 ^ 5
    gcongr;/-> ⊢ 1 ≤ √π -/ exact one_le_sqrt.2 (by linarith [pi_gt_three])
  rw [WW,e,UO];/-> ⊢ 0 + rho k ≤ ∑ i ∈ range (nq k), qq k i * Kc (10 ^ 10 / 2 + qs k i) x (ax (qz k i)) - Kc (10 ^ 10 / 2 + 10 ^ 10 / 2) x x / 2 + VR k x -/ linarith
lemma onsager (F:Facts) {k} (hk:k<2) (x:Fin 17→Space) (inj:∀i j,i≠j→x i≠x j) (s:Fin 17→ℝ) (p:∀i,0<s i) : ∑i,UO k (s i) (x i)-DD k ≤ (∑i,∑j,1/‖x i-x j‖)/2 := by
  have Q := fun i h=>(F.2.2.2.1 k hk i h).1
  --> Q : ∀ i < nq k, 0 < qs k i
  have H := Kc_psd ((univ:Finset (Fin 17)).disjSum (range (nq k))) (Sum.elim (fun _=> -1) (qq k)) (Sum.elim s (qs k)) (Sum.elim x fun i=>ax (qz k i)) (by rintro (i|i) h;exact p i;/-> i : ℕ;  h : Sum.inr i ∈ univ.disjSum (range (nq k))  ⊢ 0 < Sum.elim s (qs k) (Sum.inr i) -/ exact Q i (by simpa using h))
  --> H : 0 ≤ ∑ i ∈ univ.disjSum (range (nq k)), ∑ j ∈ univ.disjSum (range (nq k)), Sum.elim (fun x => -1) (qq k) i * Sum.elim (fun x => -1) (qq k) j * Kc (Sum.elim s (qs k) i + Sum.elim s (qs k) j) (Sum.elim x (fun i => ax (qz k i)) i) (Sum.elim x (fun i => ax (qz k i)) j)
  simp only [sum_disjSum,Sum.elim_inl,Sum.elim_inr,sum_add_distrib,neg_mul,mul_neg,one_mul,mul_one,neg_neg,sum_neg_distrib] at H
  --> H : 0 ≤ -(-∑ x_1, ∑ x_2, Kc (s x_1 + s x_2) (x x_1) (x x_2) + ∑ x_1 ∈ range (nq k), ∑ x_2, qq k x_1 * Kc (qs k x_1 + s x_2) (ax (qz k x_1)) (x x_2)) + (-∑ x_1, ∑ x_2 ∈ range (nq k), qq k x_2 * Kc (s x_1 + qs k x_2) (x x_1) (ax (qz k x_2)) + ∑ x ∈ range (nq k), ∑ x_1 ∈ range (nq k), qq k x * qq k x_1 * Kc (qs k x + qs k x_1) (ax (qz k x)) (ax (qz k x_1)))
  have A : ∑j∈range (nq k),∑i,qq k j*Kc (qs k j+s i) (ax (qz k j)) (x i)=∑i,∑j∈range (nq k),qq k j*Kc (s i+qs k j) (x i) (ax (qz k j)) := by rw [sum_comm];sc;sc;/-> x✝³ : Fin 17;  x✝² : x✝³ ∈ univ;  x✝ : x✝¹ ∈ range (nq k)  ⊢ qq k x✝¹ * Kc (qs k x✝¹ + s x✝³) (ax (qz k x✝¹)) (x x✝³) = qq k x✝¹ * Kc (s x✝³ + qs k x✝¹) (x x✝³) (ax (qz k x✝¹)) -/ rw [Kc_symm,add_comm]
  have B : DD k=(∑i∈range (nq k),∑j∈range (nq k),qq k i*qq k j*Kc (qs k i+qs k j) (ax (qz k i)) (ax (qz k j)))/2 := by
    unfold DD;congr 1;refine sum_congr rfl fun i a=>sum_congr rfl fun j b=>?_
    --> i : ℕ;  a : i ∈ range (nq k);  j : ℕ;  b : j ∈ range (nq k)
    --> ⊢ qq k i * qq k j * KK (qs k i + qs k j) ((qz k i - qz k j) ^ 2) = …
    rw [Kc_eq (add_pos (Q i (mem_range.1 a)) (Q j (mem_range.1 b))),nsq];/-> ⊢ … = qq k i * qq k j * KK (qs k i + qs k j) ((ax (qz k i) - ax (qz k j)).ofLp 0 ^ 2 + (ax (qz k i) - ax (qz k j)).ofLp 1 ^ 2 + (ax (qz k i) - ax (qz k j)).ofLp 2 ^ 2) -/ simp [ax]
  have C : ∑i,∑j,Kc (s i+s j) (x i) (x j) ≤ ∑i,∑j,(1/‖x i-x j‖+if i=j then Kc (s i+s i) (x i) (x i) else 0) := by
    refine sum_le_sum fun i _=>sum_le_sum fun j _=>?_
    --> i : Fin 17;  x✝¹ : i ∈ univ;  j : Fin 17;  x✝ : j ∈ univ
    --> ⊢ Kc (s i + s j) (x i) (x j) ≤ 1 / ‖x i - x j‖ + if i = j then Kc (s i + s i) (x i) (x i) else 0
    split_ifs with h
    --> h : i = j  ⊢ Kc (s i + s j) (x i) (x j) ≤ 1 / ‖x i - x j‖ + Kc (s i + s i) (x i) (x i)
    · simp [h]
    --> h : ¬i = j  ⊢ Kc (s i + s j) (x i) (x j) ≤ 1 / ‖x i - x j‖ + 0
    · simpa using Kc_le (add_pos (p i) (p j)).le (inj i j h)
  simp only [sum_add_distrib,sum_ite_eq,mem_univ,if_true] at C
  --> C : … ≤ ∑ x_1, ∑ x_2, 1 / ‖x x_1 - x x_2‖ + ∑ x_1, Kc (s x_1 + s x_1) (x x_1) (x x_1)
  simp only [UO,sum_sub_distrib,←sum_div];/-> ⊢ ∑ x_1, ∑ i ∈ range (nq k), qq k i * Kc (s x_1 + qs k i) (x x_1) (ax (qz k i)) - (∑ i, Kc (s i + s i) (x i) (x i)) / 2 - DD k ≤ (∑ i, ∑ j, 1 / ‖x i - x j‖) / 2 -/ linarith
def AA (x:Fin 17→Space) := ∑i,1/‖x i-ax (-1.921)‖
lemma pointw (F:Facts) {k} (hk:k<2) : ∀ᵐ x:Fin 17→Space,∑i,(WW k (x i)-∑a∈range 4,max (Ze k a) 0*sing ‖x i-ax (RR a)‖) ≤ Ve x-lam k*AA x+(DD k-17*rho k) := by
  have a : ∀ᵐ x:Fin 17→Space,∀i a,x i≠ax (RR a) := ae_all_iff.2 fun i=>ae_all_iff.2 fun a=>Measure.ae_eval_ne (fun _:Fin 17=>(volume:Measure Space)) i _
  have b : ∀ᵐ x:Fin 17→Space,∀i j,i≠j→x i≠x j := by
    refine ae_all_iff.2 fun i=>ae_all_iff.2 fun j=>Filter.eventually_imp_distrib_left.2 fun h=>?_
    --> i j : Fin 17;  h : i ≠ j  ⊢ ∀ᵐ (x : Fin 17 → Space), x i ≠ x j
    refine measure_eq_zero_iff_ae_notMem.1 (Measure.addHaar_submodule (volume:Measure (Fin 17→Space)) (LinearMap.eqLocus (LinearMap.proj (R:=ℝ) (φ:=fun _=>Space) i) (LinearMap.proj j)) fun e=>?_)
    --> e : (LinearMap.proj i).eqLocus (LinearMap.proj j) = ⊤  ⊢ False
    have := Submodule.eq_top_iff'.1 e (Pi.single i (ev 0))
    --> this : Pi.single i (ev 0) ∈ (LinearMap.proj i).eqLocus (LinearMap.proj j)
    simp [h.symm,ev] at this
  filter_upwards [a,b] with x a b
  --> x : Fin 17 → Space;  a : ∀ (i : Fin 17) (a : ℕ), x i ≠ ax (RR a)
  --> b : ∀ (i j : Fin 17), i ≠ j → x i ≠ x j
  choose s p q using fun i=>minor F hk (x i) (a i)
  --> s : Fin 17 → ℝ;  p : ∀ (i : Fin 17), 0 < s i
  --> q : ∀ (i : Fin 17), WW k (x i) + rho k ≤ UO k (s i) (x i) + VR k (x i)
  have O := onsager F hk x b s p
  --> O : ∑ i, UO k (s i) (x i) - DD k ≤ (∑ i, ∑ j, 1 / ‖x i - x j‖) / 2
  have V (x) : VR k x=∑a∈range 4,max (Ze k a) 0*sing ‖x-ax (RR a)‖-(Vn x+lam k*(1/‖x-ax (-1.921)‖)) := by
    rw [VR,sum_sub_distrib];congr 1
    --> ⊢ ∑ x_1 ∈ range 4, Ze k x_1 * (1 / ‖x - ax (RR x_1)‖) = Vn x + lam k * (1 / ‖x - ax (-1.921)‖)
    simp only [Ze,add_mul,sum_add_distrib,Vn];congr 1;/-> ⊢ ∑ x_1 ∈ range 4, (if x_1 = 1 then lam k else 0) * (1 / ‖x - ax (RR x_1)‖) = lam k * (1 / ‖x - ax (-1.921)‖) -/ simp [RR]
  have S := sum_le_sum (s:=univ) fun i _=>q i
  --> S : ∑ i, (WW k (x i) + rho k) ≤ ∑ i, (UO k (s i) (x i) + VR k (x i))
  simp only [V,sum_add_distrib,sum_sub_distrib,←mul_sum,sum_const,card_univ,Fintype.card_fin,nsmul_eq_mul,Ve,AA] at S ⊢
  --> S : ∑ x_1, WW k (x x_1) + ↑17 * rho k ≤ ∑ x_1, UO k (s x_1) (x x_1) + (∑ x_1, ∑ a ∈ range 4, max (Ze k a) 0 * sing ‖x x_1 - ax (RR a)‖ - (∑ x_1, Vn (x x_1) + lam k * ∑ i, 1 / ‖x i - ax (-1.921)‖))
  --> ⊢ ∑ x_1, WW k (x x_1) - ∑ x_1, ∑ a ∈ range 4, max (Ze k a) 0 * sing ‖x x_1 - ax (RR a)‖ ≤ (∑ i, ∑ j, 1 / ‖x i - x j‖) / 2 - ∑ i, Vn (x i) - lam k * ∑ i, 1 / ‖x i - ax (-1.921)‖ + (DD k - 17 * rho k)
  push_cast at S;/-> S : ∑ x_1, WW k (x x_1) + 17 * rho k ≤ … -/ linarith
section
variable {f:(Fin 17→Space)→ℝ} (a:ContDiff ℝ (⊤:ℕ∞) f) (b:HasCompactSupport f)
include a b
lemma iN : Integrable fun x=>f x^2 := (a.continuous.memLp_of_hasCompactSupport b).integrable_sq
lemma iT : Integrable (kinetic (fun _=>1) f) := integrable_finset_sum _ fun i _=>integrable_finset_sum _ fun k _=>(kin_int a b _).div_const _
lemma iA : Integrable fun x=>AA x*f x^2 := by
  simp only [AA,sum_mul];/-> ⊢ Integrable (fun x => ∑ i, 1 / ‖x i - ax (-1.921)‖ * f x ^ 2) volume -/ exact integrable_finset_sum _ fun i _=>int1 a.continuous b i _
lemma iV : Integrable fun x=>Ve x*f x^2 := by
  simp only [Ve,Vn,sub_mul,div_mul_eq_mul_div _ (2:ℝ),sum_mul,mul_assoc]
  --> ⊢ Integrable (fun x => (∑ x_1, ∑ i, 1 / ‖x x_1 - x i‖ * f x ^ 2) / 2 - ∑ x_1, ∑ x_2 ∈ range 4, ZZ x_2 * (1 / ‖x x_1 - ax (RR x_2)‖ * f x ^ 2)) volume
  exact ((integrable_finset_sum _ fun i _=>integrable_finset_sum _ fun j _=>int2 a.continuous b i j).div_const _).sub (integrable_finset_sum _ fun i _=>integrable_finset_sum _ fun j _=>(int1 a.continuous b i _).const_mul _)
def En (f:(Fin 17→Space)→ℝ) := ∫x,kinetic (fun _=>1) f x+Ve x*f x^2
lemma iE : HI (fun x=>kinetic (fun _=>1) f x+Ve x*f x^2) (En f) := .self ((iT a b).add (iV a b))
lemma lower (F:Facts) {k} (hk:k<2) (P:Pauli 9 f) (N:∫x,f x^2=1) : EL k ≤ En f-lam k*mean AA f := by
  have cf := a.continuous
  --> cf : Continuous f
  have sa (x i) : ContDiff ℝ (⊤:ℕ∞) fun t=>f (update x i t) := a.comp (contDiff_update _ x i)
  have sb (x i) : HasCompactSupport fun t=>f (update x i t) := b.comp_isClosedEmbedding (isClosedEmbedding_update x i)
  let T (i:Fin 17) x := ∑l,fderiv ℝ f x (Pi.single i (EuclideanSpace.single l 1))^2
  have Tu (i x t) : T i (update x i t)=gr (fun t=>f (update x i t)) t := by simp only [gr,pd_upd (a.differentiable (by simp)),T]
  have Ti (i) : Integrable (T i) := integrable_finset_sum _ fun _ _=>kin_int a b _
  have Wi (i) : Integrable fun x=>0.9999/2*T i x+WW k (x i)*f x^2 := by
    refine ((Ti i).const_mul _).add ?_
    --> ⊢ Integrable (fun x => WW k (x i) * f x ^ 2) volume
    simp only [WW,pcw,sum_mul];refine integrable_finset_sum _ fun c _=>?_
    --> c : ℕ;  x✝ : c ∈ range nn
    --> ⊢ Integrable (fun x => (cell c).indicator (fun x => Wc k c (rad x) (x.ofLp 2)) (x i) * f x ^ 2) volume
    have I : Integrable fun x:Fin 17→Space=>Wc k c (rad (x i)) (x i 2)*f x^2 := Continuous.integrable_of_hasCompactSupport (by unfold Wc LL rad;fun_prop) (b.comp_left (g:=fun x:ℝ=>x^2) (by simp)).mul_left
    refine (I.indicator ((mcell c).preimage (measurable_pi_apply i))).congr (.of_forall fun x=>?_)
    --> x : Fin 17 → Space
    --> ⊢ ((fun f => f i) ⁻¹' cell c).indicator (fun x => Wc k c (rad (x i)) ((x i).ofLp 2) * f x ^ 2) x = … x
    by_cases h:x i∈cell c <;> simp [h]
  have Si (i R) : Integrable fun x=>1/400000*T i x-sing ‖x i-R‖*f x^2 := ((Ti i).const_mul _).sub (sing_int (by fun_prop) cf.measurable (fun _=>norm_nonneg _) (int1 cf b i R))
  have S0 (i R) := liftN (.self (Si i R)) i fun x=>by simpa only [Tu,update_self] using hardy (sa x i) (sb x i) R
  --> S0 : ∀ (i : Fin 17) (R : Space), 0 ≤ ∫ (x : Fin (16 + 1) → Space), 1 / 400000 * T i x - sing ‖x i - R‖ * f x ^ 2
  choose o oi ob using fun j=>pauli (cf.memLp_of_hasCompactSupport b) N (yL k j)
  --> o : (_ : ℤ) × ℕ × Bool → Fin (16 + 1) → ℝ
  --> oi : ∀ (j : (_ : ℤ) × ℕ × Bool) (i : Fin (16 + 1)), HI (fun x => yf k j (x i) * f x * ∫ (t : Space), yf k j t * f (update x i t)) (o j i)
  --> ob : ∀ (j : (_ : ℤ) × ℕ × Bool) (S : Finset (Fin (16 + 1))), (∀ i ∈ S, ∀ j ∈ S, i ≠ j → ∀ (x : Fin (16 + 1) → Space), f (x ∘ ⇑(Equiv.swap i j)) = -f x) → ∑ i ∈ S, o j i ≤ ∫ (t : Space), yf k j t ^ 2
  have W0 (i) := liftN (((HI.self (Wi i)).mul (2*π)).add (HI.sum (IX k) fun j _=>oi j i)) i fun x=>by
    --> i : Fin 17;  x : Fin (16 + 1) → Space
    --> ⊢ 0 ≤ ∫ (t : Space), 2 * π * (0.9999 / 2 * T i (update x i t) + WW k (update x i t i) * f (update x i t) ^ 2) + ∑ i_1 ∈ IX k, yf k i_1 (update x i t i) * f (update x i t) * ∫ (t_1 : Space), yf k i_1 t_1 * f (update (update x i t) i t_1)
    obtain ⟨v,h,p⟩ := onebody (sa x i) (sb x i) F hk
    --> v : ℝ
    --> h : HI (fun x_1 => 0.9999 / 2 * gr (fun t => f (update x i t)) x_1 + WW k x_1 * f (update x i x_1) ^ 2) v
    --> p : 0 ≤ 2 * π * v + ∑ i_1 ∈ IX k, (∫ (x_1 : Space), yf k i_1 x_1 * f (update x i x_1)) ^ 2
    refine p.trans_eq (((h.mul (2*π)).add (HI.sum (IX k) fun j _=>(HI.self ((yL k j).integrable_mul ((sa x i).continuous.memLp_of_hasCompactSupport (p:=2) (sb x i)))).mul (∫t,yf k j t*f (update x i t)))).cg (fun t=>?_) ?_).2.symm
    --> t : Space
    --> ⊢ … = 2 * π * (0.9999 / 2 * gr (fun t => f (update x i t)) t + WW k t * f (update x i t) ^ 2) + ∑ i_1 ∈ IX k, (∫ (t : Space), yf k i_1 t * f (update x i t)) * (yf k i_1 * fun t => f (update x i t)) t
    · simp only [Tu,update_self,update_idem,Pi.mul_apply];congr 1;sc;/-> x✝¹ : (_ : ℤ) × ℕ × Bool;  x✝ : x✝¹ ∈ IX k  ⊢ yf k x✝¹ t * f (update x i t) * ∫ (t : Space), yf k x✝¹ t * f (update x i t) = (∫ (t : Space), yf k x✝¹ t * f (update x i t)) * (yf k x✝¹ t * f (update x i t)) -/ ring
    --> ⊢ 2 * π * v + ∑ i_1 ∈ IX k, (∫ (x_1 : Space), yf k i_1 x_1 * f (update x i x_1)) ^ 2 = 2 * π * v + ∑ i_1 ∈ IX k, (∫ (t : Space), yf k i_1 t * f (update x i t)) * ∫ (x_1 : Space), (yf k i_1 * fun t => f (update x i t)) x_1
    · simp only [sq,Pi.mul_apply]
  --> W0 : ∀ (i : Fin 17), 0 ≤ (2 * π * ∫ (x : Fin 17 → Space), 0.9999 / 2 * T i x + WW k (x i) * f x ^ 2) + ∑ i_1 ∈ IX k, o i_1 i
  have O : ∑i,∑j∈IX k,o j i ≤ 2*(2*π*(NY k 0+2*NY k 1)) := by
    rw [←yN F,sum_comm,mul_sum];refine sum_le_sum fun j _=>?_
    --> j : (_ : ℤ) × ℕ × Bool;  x✝ : j ∈ IX k  ⊢ ∑ x, o j x ≤ 2 * ∫ (x : Space), yf k j x ^ 2
    rw [←sum_filter_add_sum_filter_not univ (fun i:Fin 17=>i.val<9),two_mul]
    --> ⊢ ∑ x with ↑x < 9, o j x + ∑ x with ¬↑x < 9, o j x ≤ (∫ (x : Space), yf k j x ^ 2) + ∫ (x : Space), yf k j x ^ 2
    apply add_le_add <;> refine ob j _ fun i h l m n=>P i l n ?_ <;> have := (mem_filter.1 h).2 <;> have := (mem_filter.1 m).2 <;> omega
  have W1 := sum_nonneg (s:=univ) fun i _=>W0 i
  --> W1 : 0 ≤ ∑ i, ((2 * π * ∫ (x : Fin 17 → Space), 0.9999 / 2 * T i x + WW k (x i) * f x ^ 2) + ∑ i_1 ∈ IX k, o i_1 i)
  rw [sum_add_distrib,←mul_sum] at W1
  --> W1 : 0 ≤ (2 * π * ∑ i, ∫ (x : Fin 17 → Space), 0.9999 / 2 * T i x + WW k (x i) * f x ^ 2) + ∑ x, ∑ i ∈ IX k, o i x
  have W2 : 0 ≤ (∑i,∫x,0.9999/2*T i x+WW k (x i)*f x^2)+2*(NY k 0+2*NY k 1) := nonneg_of_mul_nonneg_right (a:=2*π) (by linarith) (by positivity)
  have S1 := sum_nonneg (s:=univ) fun i _=>sum_nonneg (s:=range 4) fun c _=>mul_nonneg (le_max_right (Ze k c) 0) (S0 i (ax (RR c)))
  --> S1 : 0 ≤ ∑ i, ∑ i_1 ∈ range 4, max (Ze k i_1) 0 * ∫ (x : Fin (16 + 1) → Space), 1 / 400000 * T i x - sing ‖x i - ax (RR i_1)‖ * f x ^ 2
  have H := (HI.sum univ fun i _=>(HI.self (Wi i)).add (HI.sum (range 4) fun c _=>(HI.self (Si i (ax (RR c)))).mul (max (Ze k c) 0))).le (((iE a b).sub ((HI.self (iA a b)).mul (lam k))).add (HI.mul ⟨iN a b,N⟩ (DD k-17*rho k))) (by
    --> ⊢ ∀ᵐ (x : Fin 17 → Space), ∑ i, (0.9999 / 2 * T i x + WW k (x i) * f x ^ 2 + ∑ i_1 ∈ range 4, max (Ze k i_1) 0 * (1 / 400000 * T i x - sing ‖x i - ax (RR i_1)‖ * f x ^ 2)) ≤ kinetic (fun x => 1) f x + Ve x * f x ^ 2 - lam k * (AA x * f x ^ 2) + (DD k - 17 * rho k) * f x ^ 2
    filter_upwards [pointw F hk] with x h
    --> x : Fin 17 → Space
    --> h : ∑ i, (WW k (x i) - ∑ a ∈ range 4, max (Ze k a) 0 * sing ‖x i - ax (RR a)‖) ≤ Ve x - lam k * AA x + (DD k - 17 * rho k)
    trans kinetic (fun _=>1) f x+(∑i,(WW k (x i)-∑a∈range 4,max (Ze k a) 0*sing ‖x i-ax (RR a)‖))*f x^2
    swap;/-> ⊢ kinetic (fun x => 1) f x + (∑ i, (WW k (x i) - ∑ a ∈ range 4, max (Ze k a) 0 * sing ‖x i - ax (RR a)‖)) * f x ^ 2 ≤ … -/ linarith [mul_le_mul_of_nonneg_right h (sq_nonneg (f x))]
    --> ⊢ … ≤ kinetic (fun x => 1) f x + (∑ i, (WW k (x i) - ∑ a ∈ range 4, max (Ze k a) 0 * sing ‖x i - ax (RR a)‖)) * f x ^ 2
    rw [kinetic,sum_mul,←sum_add_distrib];refine sum_le_sum fun i _=>?_
    --> i : Fin 17;  x✝ : i ∈ univ
    --> ⊢ … + … ≤ ∑ k, (fderiv ℝ f x) (Pi.single i (EuclideanSpace.single k 1)) ^ 2 / (2 * 1) + … * f x ^ 2
    have z := mul_le_mul_of_nonneg_right (F.2.2.2.2.2.2.2.2.1 k hk).2.2 (show 0 ≤ T i x by positivity)
    --> z : (∑ a ∈ range 4, max (Ze k a) 0) * T i x ≤ 20 * T i x
    rw [←sum_div];change _ ≤ T i x/(2*1)+_
    --> ⊢ … ≤ T i x / (2 * 1) + …
    simp only [sum_range_succ,sum_range_zero] at z ⊢;/-> z : (0 + max (Ze k 0) 0 + max (Ze k 1) 0 + max (Ze k 2) 0 + max (Ze k 3) 0) * T i x ≤ 20 * T i x  ⊢ (long) -/ linarith)
  --> H : ∑ i, ((∫ (x : Fin 17 → Space), 0.9999 / 2 * T i x + WW k (x i) * f x ^ 2) + ∑ i_1 ∈ range 4, max (Ze k i_1) 0 * ∫ (x : Fin 17 → Space), 1 / 400000 * T i x - sing ‖x i - ax (RR i_1)‖ * f x ^ 2) ≤ (En f - lam k * ∫ (x : Fin 17 → Space), AA x * f x ^ 2) + (DD k - 17 * rho k) * 1
  rw [sum_add_distrib] at H
  --> H : (∑ x, ∫ (x_1 : Fin 17 → Space), 0.9999 / 2 * T x x_1 + WW k (x_1 x) * f x_1 ^ 2) + ∑ x, ∑ i ∈ range 4, max (Ze k i) 0 * ∫ (x_1 : Fin 17 → Space), 1 / 400000 * T x x_1 - sing ‖x_1 x - ax (RR i)‖ * f x_1 ^ 2 ≤ …
  unfold EL mean;/-> ⊢ 17 * rho k - DD k - 2 * (NY k 0 + 2 * NY k 1) ≤ En f - lam k * ∫ (x : Fin 17 → Space), AA x * f x ^ 2 -/ linarith
lemma energy_eq (N:∫x,f x^2=1) : (molecule 17 9 nuclei).energy f=En f+nuclearRepulsion nuclei := by
  refine (((iE a b).add (HI.mul ⟨iN a b,N⟩ (nuclearRepulsion nuclei))).cg (fun x=>?_) (by simp)).2
  --> x : Fin 17 → Space
  --> ⊢ kinetic (molecule 17 9 nuclei).mass f x + (molecule 17 9 nuclei).potential x * f x ^ 2 = kinetic (fun x => 1) f x + Ve x * f x ^ 2 + nuclearRepulsion nuclei * f x ^ 2
  suffices coulomb nuclei x=Ve x by simp only [molecule,this];/-> this : coulomb nuclei x = Ve x  ⊢ kinetic (fun x => 1) f x + (Ve x + nuclearRepulsion nuclei) * f x ^ 2 = … -/ ring
  rw [coulomb,Ve,sum_sub_distrib];refine congrArg₂ _ ?_ ?_
  --> ⊢ ∑ x_1, ∑ j < x_1, 1 / ‖x x_1 - x j‖ = (∑ i, ∑ j, 1 / ‖x i - x j‖) / 2
  · have A : ∑i,∑j,1/‖x i-x j‖=∑i,∑j,((if j< i then 1/‖x i-x j‖ else 0)+if i<j then 1/‖x j-x i‖ else 0) := by
      refine sum_congr rfl fun i _=>sum_congr rfl fun j _=>?_
      --> i : Fin 17;  x✝¹ : i ∈ univ;  j : Fin 17;  x✝ : j ∈ univ
      --> ⊢ 1 / ‖x i - x j‖ = (if j < i then 1 / ‖x i - x j‖ else 0) + if i < j then 1 / ‖x j - x i‖ else 0
      rcases lt_trichotomy i j with h|h|h
      --> h : i < j
      · simp [h,h.not_gt,norm_sub_rev]
      --> h : i = j
      · simp [h]
      --> h : j < i
      · simp [h,h.not_gt]
    simp only [sum_add_distrib] at A
    --> A : ∑ i, ∑ j, 1 / ‖x i - x j‖ = (∑ x_1, ∑ x_2, if x_2 < x_1 then 1 / ‖x x_1 - x x_2‖ else 0) + ∑ x_1, ∑ x_2, if x_1 < x_2 then 1 / ‖x x_2 - x x_1‖ else 0
    rw [sum_comm (f:=fun i j=>if i<j then 1/‖x j-x i‖ else 0)] at A
    --> A : ∑ i, ∑ j, 1 / ‖x i - x j‖ = … + ∑ y, ∑ x_1, if x_1 < y then 1 / ‖x y - x x_1‖ else 0
    rw [A,add_self_div_two];sc;/-> x✝¹ : Fin 17;  x✝ : x✝¹ ∈ univ  ⊢ ∑ j < x✝¹, 1 / ‖x x✝¹ - x j‖ = ∑ x_1, if x_1 < x✝¹ then 1 / ‖x x✝¹ - x x_1‖ else 0 -/ rw [←sum_filter,filter_gt_eq_Iio]
  --> ⊢ ∑ x_1, (List.map (fun n => n.1 / ‖x x_1 - n.2‖) nuclei).sum = ∑ i, Vn (x i)
  · sc;simp [nuclei,Vn,sum_range_succ,ZZ,RR,ax];/-> x✝¹ : Fin 17;  x✝ : x✝¹ ∈ univ  ⊢ 3 / ‖x x✝¹ - !₂[0, 0, -5.657]‖ + (‖x x✝¹ - !₂[0, 0, -1.921]‖⁻¹ + (6 / ‖x x✝¹ - !₂[0, 0, 2.648]‖ + 7 / ‖x x✝¹ - !₂[0, 0, 0.43]‖)) = 3 * ‖x x✝¹ - !₂[0, 0, -5.657]‖⁻¹ + ‖x x✝¹ - !₂[0, 0, -1.921]‖⁻¹ + 6 * ‖x x✝¹ - !₂[0, 0, 2.648]‖⁻¹ + 7 * ‖x x✝¹ - !₂[0, 0, 0.43]‖⁻¹ -/ ring
end
lemma upper (F:Facts) (E:ℝ) (h:∀f,(molecule 17 9 nuclei).IsState f→E ≤ En f) : E ≤ EU := by
  obtain ⟨w,N⟩ := F.2.2.2.2.2.2.2.2.2.1
  --> w : ∀ a < nb, 0 < bw a;  N : ∀ i < 17, 0 < NN i
  obtain ⟨f,n,t,v,a,p,n0,i0,i1,i2,e⟩ := trial (fun a h=>w a (mem_range.1 h)) N
  --> f : (Fin 17 → Space) → ℝ;  n t v : ℝ;  a : ContDiff ℝ (↑⊤) f;  p : Pauli 9 f;  n0 : 0 < n
  --> i0 : HI (fun x => f x ^ 2) n;  i1 : HI (kinetic (fun x => 1) f) t
  --> i2 : HI (fun x => Ve x * f x ^ 2) v;  e : t + v = n * EU
  have I := (i2.sub (i0.mul E)).cg (g:=fun x=>(Ve x-E)*f x^2) (fun x=>by ring) rfl
  --> I : HI (fun x => (Ve x - E) * f x ^ 2) (v - E * n)
  have C := cutoff 9 _ f a p i0.1 i1.1 I.1 fun g a b p=>by
    --> g : (Fin 17 → Space) → ℝ;  a : ContDiff ℝ (↑⊤) g;  b : HasCompactSupport g;  p : Pauli 9 g
    --> ⊢ 0 ≤ ∫ (x : Fin 17 → Space), kinetic (fun x => 1) g x + (Ve x - E) * g x ^ 2
    have G := HI.self (iN a b)
    --> G : HI (fun x => g x ^ 2) (∫ (x : Fin 17 → Space), g x ^ 2)
    rcases (G.nn fun _=>sq_nonneg _).eq_or_lt with z|z
    --> z : 0 = ∫ (x : Fin 17 → Space), g x ^ 2
    · have := (Continuous.ae_eq_iff_eq volume (a.continuous.pow 2) (continuous_const (y:=(0:ℝ)))).1 ((integral_eq_zero_iff_of_nonneg (fun x=>sq_nonneg (g x)) G.1).1 z.symm)
      --> this : g ^ 2 = fun x => 0
      have : g=fun _=>0 := funext fun x=>by simpa using congrFun this x
      --> this : g = fun x => 0
      simp [this,kinetic]
    --> z : 0 < ∫ (x : Fin 17 → Space), g x ^ 2
    rw [(((iE a b).sub (G.mul E)).cg (g:=fun x=>kinetic (fun _=>1) g x+(Ve x-E)*g x^2) (fun x=>by ring) rfl).2]
    --> ⊢ 0 ≤ En g - E * ∫ (x : Fin 17 → Space), g x ^ 2
    generalize ∫x,g x^2=m at G z
    --> m : ℝ;  G : HI (fun x => g x ^ 2) m;  z : 0 < m  ⊢ 0 ≤ En g - E * m
    obtain ⟨c,hc⟩ : ∃c:ℝ,c^2=m⁻¹ := ⟨_,sq_sqrt (by positivity)⟩
    have H := h (fun x=>c*g x) ⟨by fun_prop,b.mul_left,fun i j u v x=>by simp only [p i j u v,mul_neg],by simp only [mul_pow,integral_const_mul,G.2,hc,inv_mul_cancel₀ z.ne']⟩
    --> H : E ≤ En fun x => c * g x
    have : En (fun x=>c*g x)=c^2*En g := by
      refine (((iE a b).mul (c^2)).cg (fun x=>?_) rfl).2
      --> x : Fin 17 → Space
      --> ⊢ kinetic (fun x => 1) (fun x => c * g x) x + Ve x * (fun x => c * g x) x ^ 2 = c ^ 2 * (kinetic (fun x => 1) g x + Ve x * g x ^ 2)
      simp [kinetic,fderiv_const_mul (a.differentiable (by simp) x),mul_pow,←sum_div,←mul_sum];/-> ⊢ (c ^ 2 * ∑ i, ∑ i_1, (fderiv ℝ g x) (Pi.single i (EuclideanSpace.single i_1 1)) ^ 2) / 2 + Ve x * (c ^ 2 * g x ^ 2) = c ^ 2 * ((∑ i, ∑ i_1, (fderiv ℝ g x) (Pi.single i (EuclideanSpace.single i_1 1)) ^ 2) / 2 + Ve x * g x ^ 2) -/ ring
    rw [this,hc,le_inv_mul_iff₀ z] at H;/-> H : m * E ≤ En g -/ linarith
  --> C : 0 ≤ ∫ (x : Fin 17 → Space), kinetic (fun x => 1) f x + (Ve x - E) * f x ^ 2
  rw [(i1.add I).2] at C
  --> C : 0 ≤ t + (v - E * n)
  exact le_of_mul_le_mul_left (by linarith) n0
lemma final (F:Facts) {l u:ℝ} (h:lam 0<0∧0<lam 1∧l<(EU-EL 0)/lam 0∧(EU-EL 1)/lam 1<u) : Claim l∧¬Claim u := by
  obtain ⟨l0,l1,hl,hu⟩ := h
  --> l0 : lam 0 < 0;  l1 : 0 < lam 1;  hl : l < (EU - EL 0) / lam 0;  hu : (EU - EL 1) / lam 1 < u
  let S := molecule 17 9 nuclei
  have L (k) (hk:k<2) (f) (s:S.IsState f) := lower s.1 s.2.1 F hk s.2.2.1 s.2.2.2
  --> L : ∀ k < 2, ∀ (f : (Fin 17 → Space) → ℝ), S.IsState f → EL k ≤ En f - lam k * mean AA f
  have e (f) (s:S.IsState f) : S.energy f=_ := energy_eq s.1 s.2.1 s.2.2.2
  --> e : ∀ (f : (Fin 17 → Space) → ℝ), S.IsState f → S.energy f = En f + nuclearRepulsion nuclei
  have ne : {f|S.IsState f}.Nonempty := by
    by_contra h
    --> h : ¬{f | S.IsState f}.Nonempty  ⊢ False
    linarith [upper F (EU+1) fun f s=>(h ⟨f,s⟩).elim]
  have bd : BddBelow (S.energy '' {f|S.IsState f}) := by
    refine ⟨EL 1+nuclearRepulsion nuclei,?_⟩
    --> ⊢ EL 1 + nuclearRepulsion nuclei ∈ lowerBounds (S.energy '' {f | S.IsState f})
    rintro _ ⟨f,s,rfl⟩
    --> f : (Fin 17 → Space) → ℝ;  s : f ∈ {f | S.IsState f}  ⊢ EL 1 + nuclearRepulsion nuclei ≤ S.energy f
    have : 0 ≤ lam 1*mean AA f := mul_nonneg l1.le (integral_nonneg fun x=>by unfold AA;/-> x : Fin 17 → Space  ⊢ 0 x ≤ (∑ i, 1 / ‖x i - ax (-1.921)‖) * f x ^ 2 -/ positivity)
    linarith [e f s,L 1 one_lt_two f s]
  have U := upper F (S.groundEnergy-nuclearRepulsion nuclei) fun f s=>by
    --> f : (Fin 17 → Space) → ℝ;  s : (molecule 17 9 nuclei).IsState f
    --> ⊢ S.groundEnergy - nuclearRepulsion nuclei ≤ En f
    have : S.groundEnergy ≤ S.energy f := csInf_le bd ⟨f,s,rfl⟩
    linarith [e f s]
  --> U : S.groundEnergy - nuclearRepulsion nuclei ≤ EU
  let A := {a|∃ε>0,∀f,S.IsState f→S.energy f ≤ S.groundEnergy+ε→a ≤ mean AA f}
  rw [lt_div_iff_of_neg l0] at hl
  --> hl : EU - EL 0 < l * lam 0
  have m : l∈A := ⟨l*lam 0-(EU-EL 0),by linarith,fun f s h=>le_of_mul_le_mul_left (by linarith [e f s,L 0 two_pos f s]) (neg_pos.2 l0)⟩
  have B : ∀a∈A,a ≤ (EU-EL 1)/lam 1 := by
    rintro a ⟨ε,p,h⟩
    --> a ε : ℝ;  p : ε > 0
    --> h : ∀ (f : (Fin 17 → Space) → ℝ), S.IsState f → S.energy f ≤ S.groundEnergy + ε → a ≤ mean AA f
    rw [le_div_iff₀ l1];refine le_of_forall_pos_le_add fun δ q=>?_
    --> δ : ℝ;  q : 0 < δ  ⊢ a * lam 1 ≤ EU - EL 1 + δ
    obtain ⟨_,⟨f,s,rfl⟩,t⟩ := exists_lt_of_csInf_lt (ne.image S.energy) (lt_add_of_pos_right S.groundEnergy (lt_min p q))
    --> f : (Fin 17 → Space) → ℝ;  s : f ∈ {f | S.IsState f};  t : S.energy f < S.groundEnergy + min ε δ
    have := mul_le_mul_of_nonneg_left (h f s (by linarith [min_le_left ε δ])) l1.le
    --> this : lam 1 * a ≤ lam 1 * mean AA f
    linarith [e f s,L 1 one_lt_two f s,min_le_right ε δ]
  exact ⟨le_csSup (s:=A) ⟨_,B⟩ m,not_le.2 ((csSup_le ⟨l,m⟩ B).trans_lt hu)⟩
end
theorem main : Facts → Claim (3.13464) ∧ ¬Claim (13.42843) :=
  fun F => final F F.2.2.2.2.2.2.2.2.2.2.1
```
